# Energy of the cluster BeLiBH₄: bounds proved in Lean

## Problem

I want rigorous lower and upper bounds on the ground-state energy of the cluster BeLiBH₄, in hartree. It has 16 electrons, whose total spin is free. The Hamiltonian is the nonrelativistic Coulomb one, with fixed point nuclei, and the energy includes their repulsion. The Lean file below gives their positions in bohr.

## Result

The exact value is between -66.1013 and -49.0292. The bounds differ by 26% of the size of the lower one.

## The claim in Lean 4

```lean
import Mathlib

open MeasureTheory

abbrev Space := EuclideanSpace ℝ (Fin 3)

/-- `N` quantum particles: their masses, their potential energy, and a condition on their wave function. -/
structure Particles (N : ℕ) where
  mass : Fin N → ℝ
  potential : (Fin N → Space) → ℝ
  Allowed : ((Fin N → Space) → ℝ) → Prop

def Particles.IsState {N : ℕ} (S : Particles N) (ψ : (Fin N → Space) → ℝ) : Prop :=
  ContDiff ℝ (⊤ : ℕ∞) ψ ∧ HasCompactSupport ψ ∧ S.Allowed ψ ∧ ∫ x, ψ x ^ 2 = 1

noncomputable def kinetic {N : ℕ} (mass : Fin N → ℝ) (ψ : (Fin N → Space) → ℝ)
    (x : Fin N → Space) : ℝ :=
  ∑ i, ∑ k, fderiv ℝ ψ x (Pi.single i (EuclideanSpace.single k 1)) ^ 2 / (2 * mass i)

noncomputable def Particles.energy {N : ℕ} (S : Particles N) (ψ : (Fin N → Space) → ℝ) : ℝ :=
  ∫ x, (kinetic S.mass ψ x + S.potential x * ψ x ^ 2)

noncomputable def Particles.groundEnergy {N : ℕ} (S : Particles N) : ℝ :=
  sInf (S.energy '' {ψ | S.IsState ψ})

/-- The Pauli principle for electrons, of which the first `up` have spin up and the rest spin down. -/
def Pauli {N : ℕ} (up : ℕ) (ψ : (Fin N → Space) → ℝ) : Prop :=
  ∀ i j : Fin N, i ≠ j → (i.val < up ↔ j.val < up) → ∀ x, ψ (x ∘ Equiv.swap i j) = -ψ x

/-- The Coulomb energy of electrons at `x`, among nuclei given as (charge, position). -/
noncomputable def coulomb {N : ℕ} (nuclei : List (ℝ × Space)) (x : Fin N → Space) : ℝ :=
  ∑ i, ((∑ j ∈ Finset.Iio i, 1 / ‖x i - x j‖) - (nuclei.map fun n => n.1 / ‖x i - n.2‖).sum)

/-- The Coulomb repulsion of the nuclei, with each pair counted once. -/
noncomputable def nuclearRepulsion : List (ℝ × Space) → ℝ
  | [] => 0
  | n :: rest => (rest.map fun m => n.1 * m.1 / ‖n.2 - m.2‖).sum + nuclearRepulsion rest

/-- `N` electrons, `up` of them with spin up, among fixed nuclei. -/
noncomputable def molecule (N up : ℕ) (nuclei : List (ℝ × Space)) : Particles N where
  mass _ := 1
  potential x := coulomb nuclei x + nuclearRepulsion nuclei
  Allowed := Pauli up

/-- The same particles, with a further condition on their wave function. -/
def Particles.restrict {N : ℕ} (S : Particles N) (P : ((Fin N → Space) → ℝ) → Prop) : Particles N :=
  { S with Allowed := fun ψ => S.Allowed ψ ∧ P ψ }

/-- The same particles, with `V` added to their potential energy. -/
def Particles.perturb {N : ℕ} (S : Particles N) (V : (Fin N → Space) → ℝ) : Particles N :=
  { S with potential := fun x => S.potential x + V x }

/-- The energy levels, by the min-max principle. They are counted from 0, with multiplicity. -/
noncomputable def Particles.level {N : ℕ} (S : Particles N) (k : ℕ) : ℝ :=
  sInf {E | ∃ ψ : Fin (k + 1) → (Fin N → Space) → ℝ, ∀ c : Fin (k + 1) → ℝ, ∑ a, c a ^ 2 = 1 →
    S.IsState (∑ a, c a • ψ a) ∧ S.energy (∑ a, c a • ψ a) ≤ E}

noncomputable def mean {N : ℕ} (f ψ : (Fin N → Space) → ℝ) : ℝ :=
  ∫ x, f x * ψ x ^ 2

/-- The value of `A` in the ground state, or its least value if there are several: the lower limit of
`A ψ` as the energy of `ψ` tends to the lowest. -/
noncomputable def Particles.groundValue {N : ℕ} (S : Particles N) (A : ((Fin N → Space) → ℝ) → ℝ) : ℝ :=
  sSup {a | ∃ ε > 0, ∀ ψ, S.IsState ψ → S.energy ψ ≤ S.groundEnergy + ε → a ≤ A ψ}

noncomputable def nuclei : List (ℝ × Space) :=
  [(5, !₂[0.694, -1.176, 0]), (4, !₂[-1.963, 0.559, 0]), (3, !₂[2.537, 2.533, 0]),
   (1, !₂[2.568, -2.446, 0]), (1, !₂[-4.25, 1.64, 0]), (1, !₂[-0.775, -1.574, 1.818]),
   (1, !₂[-0.775, -1.574, -1.818])]

noncomputable def quantity : ℝ :=
  (molecule 16 8 nuclei).groundEnergy

def Claim (bound : ℝ) : Prop :=
  bound ≤ quantity
```

## Numerical facts

These assertions were checked in ball arithmetic. The proof assumes them, as the proposition `Facts` about exact real numbers, with their definitions in the namespace `Numerics`. A body of `...` stands for an array in the certificate.

```python
# Left out here: 76 repetitive lines, which define qm_gauss_derivative, qm_gauss_coefficient, qm_boys_down, qm_hermite_coulomb, qm_expansion, qm_product, qm_overlap, qm_slopes, qm_triple, nZ, nX, cc and more.

def dd(a: Nat, b: Nat) -> Real:
    return sum((nX(a,k)-nX(b,k))**2 for k in range(3))
nrep=sum(nZ(a)*nZ(b)/sqrt(dd(a,b)) for a in range(7) for b in range(a))
jj=sum(qq(a,i)*sof(1/sqrt(dv(i)+dv(j)),dd(a,b))*qq(b,j) for a in range(7) for i in range(7) for b in range(7) for j in range(7))
lowv=16*ee()-2*sum(3*ze(a)**2/8 for a in range(7))-jj/2+nrep
assert all(0.159<=al(i) for i in range(10))
assert all(0<ze(a) and 0<dv(a) and all(0<=qq(a,i) for i in range(7)) for a in range(7))
assert all(0<ws(i) for i in range(28))

def ml(a: Real, b: Real, c: Real, d: Real) -> Real:
    return min(min(a*c,a*d),min(b*c,b*d))
def rad(i: Nat) -> Real:
    return real(i)/16000
@table(3,10,440008)
def el(n: Nat, k: Nat, i: Nat) -> Real:
    return rad(i)**n*exp(-al(k)*rad(i+1)**2) if i<440000 else 0
@table(3,10,440008)
def eh(n: Nat, k: Nat, i: Nat) -> Real:
    return rad(i+1)**n*exp(-al(k)*rad(i)**2) if i<440000 else exp(-8)
def co(t: Nat, a: Nat, k: Nat) -> Real:
    return cc(a,k) if t==0 else 2*al(k)**2*cc(a,k) if t==1 else -3*al(k)*cc(a,k) if t==2 else gg(a,k) if t==3 else -al(k)*gg(a,k)
def pw(t: Nat) -> Nat:
    return 2 if t==1 else 1 if t==4 else 0
def gl(t: Nat, a: Nat, i: Nat) -> Real:
    return sum(min(co(t,a,k)*el(pw(t),k,i),co(t,a,k)*eh(pw(t),k,i)) for k in range(10))
def gh(t: Nat, a: Nat, i: Nat) -> Real:
    return sum(max(co(t,a,k)*el(pw(t),k,i),co(t,a,k)*eh(pw(t),k,i)) for k in range(10))
def c2(a: Nat, i: Nat) -> Real:
    return ml(gl(0,a,i),gh(0,a,i),-gh(0,a,i),-gl(0,a,i))
def nl(a: Nat, i: Nat) -> Real:
    return ze(a)*ml(gl(0,a,i),gh(0,a,i),gl(0,a,i),gh(0,a,i))+gl(3,a,i)-nZ(a)
def dl(n: Real, i: Nat) -> Real:
    return n/rad(i+1) if i==0 else min(n/rad(i),n/rad(i+1) if i<440000 else 0)
@table(7,440008)
def rl(a: Nat, i: Nat) -> Real:
    return ml(gl(0,a,i),gh(0,a,i),gl(1,a,i)+gl(2,a,i),gh(1,a,i)+gh(2,a,i))+ze(a)**2/8*c2(a,i)+gl(4,a,i)+dl(nl(a,i),i)
@table(28,7,55001)
def sft(c: Nat, k: Nat, i: Nat) -> Real:
    return sof(1/sqrt(ws(c)+dv(k)),((real(i)+1)/2000)**2)
def fine(a: Nat, c: Nat, i: Nat) -> Real:
    return rl(a,i) if c<28 else gl(3,a,i) if c==28 else -gh(3,a,i) if c==29 else c2(a,i)
def fmin(a: Nat, c: Nat, i: Nat, n: Nat) -> Real:
    return fine(a,c,i) if n==0 else min(fmin(a,c,i,n-1),fine(a,c,i+n))
@table(55001,7,31)
def base(i: Nat, a: Nat, c: Nat) -> Real:
    return fmin(a,c,8*i,7)+(sum(qq(a,k)*sft(c,k,i) for k in range(7)) if c<28 and i<55000 else 0)
@table(11,55001,7,31)
def spt(l: Nat, i: Nat, a: Nat, c: Nat) -> Real:
    return base(i,a,c) if l==0 else min(spt(l-1,i,a,c),spt(l-1,min(i+2**(l-1),55000),a,c))
assert all(0<=nl(a,0) for a in range(7))

def wi(x: Nat, y: Nat, z: Nat) -> Nat: ...
def isq(f: Nat, n: Nat, g: Nat) -> Nat:
    return g if f==0 else g if g*g<=n else isq(f-1,n,(g+n//g)//2)
def iX(a: Nat, k: Nat) -> Nat:
    return ((66924 if k==0 else 63184 if k==1 else 65536) if a==0 else (61610 if k==0 else 66654 if k==1 else 65536) if a==1 else (70610 if k==0 else 70602 if k==1 else 65536) if a==2 else (70672 if k==0 else 60644 if k==1 else 65536) if a==3 else (57036 if k==0 else 68816 if k==1 else 65536) if a==4 else (63986 if k==0 else 62388 if k==1 else 69172) if a==5 else (63986 if k==0 else 62388 if k==1 else 61900))
def ad(x: Nat, y: Nat) -> Nat:
    return (x-y)+(y-x)
def hyp(x: Nat, y: Nat, z: Nat) -> Nat:
    return isq(30,x*x+y*y+z*z,x+y+z)
@table(131073)
def crd(x: Nat) -> Real:
    return (real(x)-65536)/2000
@table(7,3,131073)
def df(a: Nat, k: Nat, x: Nat) -> Real:
    return crd(x)-nX(a,k)
@table(18)
def rho(l: Nat) -> Real:
    return 0.0008661*2**l
def look(l: Nat, i: Nat, j: Nat, a: Nat, c: Nat) -> Real:
    return min(spt(l,min(i,55000),a,c),spt(l,min(j-2**l,55000),a,c))
def der(m: Real, p: Real) -> Real:
    return p/sqrt((m-p)*m) if 1.3*p<m else 2
@table(28)
def slf(c: Nat) -> Real:
    return 1/sqrt(2*pi*ws(c))
def fini(w: Real, v: Real, f: Real) -> Nat:
    return 1 if 0<w and f**2<=2*w*(v-ee()) else 0
def leaf(l: Nat, x: Nat, y: Nat, z: Nat, p: Real, h: Nat, c: Nat) -> Nat:
    @table(7)
    def q(a: Nat) -> Nat:
        return hyp(ad(x,iX(a,0)),ad(y,iX(a,1)),ad(z,iX(a,2)))
    @table(7)
    def m(a: Nat) -> Real:
        return sqrt(df(a,0,x)**2+df(a,1,y)**2+df(a,2,z)**2)
    def t(a: Nat, k: Nat) -> Real:
        return look(l,q(a)-h,q(a)+h+1,a,k)
    @table(7)
    def g(a: Nat) -> Real:
        return (t(a,28)-t(a,29))/2
    @table(7)
    def u(a: Nat) -> Real:
        return g(a)/m(a)
    return fini(1+sum(t(a,30) for a in range(7)),sum(t(a,c) for a in range(7))-slf(c),sqrt(sum(u(a)*df(a,0,x) for a in range(7))**2+sum(u(a)*df(a,1,y) for a in range(7))**2+sum(u(a)*df(a,2,z) for a in range(7))**2)+sum(g(a)-t(a,28)+abs(g(a))*der(m(a),p) for a in range(7))) if all(0<m(a) and (q(a)-h==0 or real(q(a)-h)<=2000*(m(a)-p)) and 2000*(m(a)+p)<=real(q(a)+h+1) and q(a)+h+1<=q(a)-h+2*2**l for a in range(7)) else 0
def wx(x: Nat) -> Nat:
    return min(x//128-412,199)
def wj(x: Nat, y: Nat, z: Nat) -> Nat:
    return 26 if 36000<ad(x,65536)+ad(y,65536)+ad(z,65536) else wi(wx(x),wx(y),wx(z))
def cell(l: Nat, x: Nat, y: Nat, z: Nat) -> Nat:
    return leaf(max(l+1,min(l+2,3)),x,y,z,rho(l),17322*2**l//10000+1,min(wj(x,y,z),27)) if l<10 else 0
def tree(l: Nat, x: Nat, y: Nat, z: Nat) -> Nat:
    return 0 if l==0 else 1 if cell(l-1,x+2**(l-1),y+2**(l-1),z+2**(l-1))!=0 else prod(tree(l-1,x+i*2**(l-1),y+j*2**(l-1),z+k*2**(l-1)) for i in range(2) for j in range(2) for k in range(2))
def far(a: Nat, c: Nat) -> Real:
    return spt(0,55000,a,c)
assert all(abs(nX(a,k))<=5 for a in range(7) for k in range(3))
assert fini(1+sum(far(a,30) for a in range(7)),sum(far(a,27) for a in range(7))-slf(27),sum(max(-far(a,28),-far(a,29)) for a in range(7)))!=0
assert all(tree(10,n//16384*1024,n//128%128*1024,n%128*1024)!=0 for n in range(2097152))

def be(p: Nat) -> Real: ...
def bc(p: Nat, k: Nat) -> Real: ...
def oc(i: Nat, p: Nat) -> Real: ...
def ov(p: Nat, q: Nat, k: Nat) -> Real:
    return qm_overlap(be(p),bc(p,k),0,be(q),bc(q,k),0)
@table(79,79)
def oS(p: Nat, q: Nat) -> Real:
    return prod(ov(p,q,k) for k in range(3))
@table(79,79,3)
def pc(p: Nat, q: Nat, k: Nat) -> Real:
    return (be(p)*bc(p,k)+be(q)*bc(q,k))/(be(p)+be(q))
@table(79,79)
def pk(p: Nat, q: Nat) -> Real:
    return prod(qm_product(be(p),bc(p,k),0,be(q),bc(q,k),0,0) for k in range(3))
def oT(p: Nat, q: Nat, k: Nat) -> Real:
    return prod(qm_slopes(be(p),bc(p,j),0,be(q),bc(q,j),0) if j==k else ov(p,q,j) for j in range(3))
def oV(p: Nat, q: Nat, a: Nat) -> Real:
    return 2*pi/(be(p)+be(q))*(pk(p,q)*boys(0,(be(p)+be(q))*sum((pc(p,q,k)-nX(a,k))**2 for k in range(3))))
def eri(p: Nat, q: Nat, r: Nat, s: Nat) -> Real:
    a=be(p)+be(q)
    b=be(r)+be(s)
    return 2*pi**2*sqrt(pi/(a+b))/(a*b)*(pk(p,q)*pk(r,s)*boys(0,a*b/(a+b)*sum((pc(p,q,k)-pc(r,s,k))**2 for k in range(3))))
@table(8,8)
def oW(i: Nat, j: Nat) -> Real:
    return sum(oc(j,p)*sum(oS(p,q)*oc(i,q) for q in range(79)) for p in range(79))-sum(oW(k,j)*oW(k,i)/oW(k,k) for k in range(i))
@table(8,79)
def oU(i: Nat, p: Nat) -> Real:
    return (oc(i,p)-sum(oW(k,i)/sqrt(oW(k,k))*oU(k,p) for k in range(i)))/sqrt(oW(i,i))
@table(79,79)
def oP(p: Nat, q: Nat) -> Real:
    return sum(oU(i,p)*oU(i,q) for i in range(8))
upv=nrep+sum((oP(p,q)+oP(p,q))*(sum(oT(p,q,k)/2 for k in range(3))-sum(nZ(a)*oV(p,q,a) for a in range(7))) for p in range(79) for q in range(79))+sum(((oP(p,q)+oP(p,q))*(oP(r,s)+oP(r,s))-oP(p,s)*oP(q,r)-oP(p,s)*oP(q,r))*eri(p,q,r,s) for p in range(79) for q in range(79) for r in range(79) for s in range(79))/2
assert all(0<be(p) for p in range(79))
assert all(0<oW(i,i) for i in range(8))

assert -66.1013<show(lowv)
assert show(upv)< -49.0292
```

## Proof

Comments that start with `-->` or `/->` are Lean's own output: what is new in the first goal and its hypotheses before the next tactic, apart from very long entries. In them, … is a subterm that hasn't changed since that goal or hypothesis was last shown.

```lean
-- Left out here: 1284 repetitive declarations (Config, unit, unitOf, …, nsq).
section
open QM Numerics Finset
noncomputable section
def ga (c:ℕ→ℝ) (n:ℕ) (r:ℝ) := ∑k∈range 10,c k*(r^n*Real.exp (-al k*r^2))
def CC (a:ℕ) := ga (cc a) 0
def GG (a:ℕ) := ga (gg a) 0
def GD (a:ℕ) := ga (fun k=> -al k*gg a k) 1
def LL (a:ℕ) (r:ℝ) := ga (fun k=>2*al k^2*cc a k) 2 r+ga (fun k=> -3*al k*cc a k) 0 r
def RR (a:ℕ) (r:ℝ) := CC a r*LL a r+ze a^2/8*(-CC a r^2)+GD a r+(ze a*CC a r^2+GG a r-nZ a)/r
def SS (a c:ℕ) (r:ℝ) := ∑k∈range 7,qq a k*softCoulomb (1/√(ws c+dv k)) r
def WW (x:Space) := 1-∑a∈range 7,CC a ‖x-XX a‖^2
def FF (x:Space):Space := ∑a∈range 7,(GG a ‖x-XX a‖/‖x-XX a‖) • (x-XX a)
def Good (x:Space) := 0<WW x ∧ ∃c<28,‖FF x‖^2/WW x/2≤(∑a∈range 7,(RR a ‖x-XX a‖+SS a c ‖x-XX a‖))-1/√(2*Real.pi*ws c)-ee
lemma ga_rapid (h:A.Facts) (c n) (R:Space):Rapid fun x=>ga c n ‖x-R‖ := by
  have : Trial fun x=>ga c n ‖x-R‖ := by
    unfold ga
    --> ⊢ Trial fun x => ∑ k ∈ range 10, c k * (‖x - R‖ ^ n * Real.exp (-al k * ‖x - R‖ ^ 2))
    refine Trial.sum _ fun k hk=>?_
    --> k : ℕ;  hk : k ∈ range 10  ⊢ Trial fun x => c k * (‖x - R‖ ^ n * Real.exp (-al k * ‖x - R‖ ^ 2))
    have p:0<al k := by linarith [h.1 k (mem_range.1 hk)]
    have t:Trial fun x:Space=>Real.exp (-al k*‖x-R‖^2) := Trial.gaussian (Proper.id.sub_const R) p
    have u (f:Space→ℝ) (hf:Trial f):Trial fun x=>c k*(‖x-R‖^n*f x) := by fun_prop
    exact u _ t
  exact this.rapid
lemma ga_smooth (c) (R:Space):ContDiff ℝ (⊤:ℕ∞) fun x=>ga c 0 ‖x-R‖ := by
  simp only [ga,pow_zero,nsq];/-> ⊢ ContDiff ℝ ↑⊤ fun x => ∑ x_1 ∈ range 10, c x_1 * (1 * Real.exp (-al x_1 * ((x - R).ofLp 0 ^ 2 + (x - R).ofLp 1 ^ 2 + (x - R).ofLp 2 ^ 2))) -/ fun_prop
lemma ga_pd (c) (R:Space) (k):pd (unit k) (fun x=>ga c 0 ‖x-R‖)=fun x=>ga (fun i=> -2*al i*c i) 0 ‖x-R‖*(x k-R k) := by
  funext x
  --> x : Space
  --> ⊢ pd (unit k) (fun x => ga c 0 ‖x - R‖) x = ga (fun i => -2 * al i * c i) 0 ‖x - R‖ * (x.ofLp k - R.ofLp k)
  apply pd_of_line ((ga_smooth c R).differentiable (by simp) x)
  --> ⊢ HasDerivAt (fun t => ga c 0 ‖x + t • unit k - R‖) (… * (x.ofLp k - R.ofLp k)) 0
  have e (t:ℝ):‖x+t • unit k-R‖^2=‖x-R‖^2+t*(t+2*(x k-R k)) := by
    rw [nsq,nsq];/-> ⊢ (x + t • unit k - R).ofLp 0 ^ 2 + (x + t • unit k - R).ofLp 1 ^ 2 + (x + t • unit k - R).ofLp 2 ^ 2 = (x - R).ofLp 0 ^ 2 + (x - R).ofLp 1 ^ 2 + (x - R).ofLp 2 ^ 2 + t * (t + 2 * (x.ofLp k - R.ofLp k)) -/ fin_cases k <;> simp [unit] <;> ring
  simp only [ga,pow_zero,one_mul,e,sum_mul]
  --> ⊢ HasDerivAt (fun t => ∑ x_1 ∈ range 10, c x_1 * Real.exp (-al x_1 * (‖x - R‖ ^ 2 + t * (t + 2 * (x.ofLp k - R.ofLp k))))) (∑ i ∈ range 10, -2 * al i * c i * Real.exp (-al i * ‖x - R‖ ^ 2) * (x.ofLp k - R.ofLp k)) 0
  refine HasDerivAt.fun_sum fun i _=>?_
  --> i : ℕ;  x✝ : i ∈ range 10
  --> ⊢ HasDerivAt (fun t => c i * Real.exp (-al i * …)) (… * (x.ofLp k - R.ofLp k)) 0
  have d:=hasDerivAt_id' (0:ℝ)
  --> d : HasDerivAt (fun x => x) 1 0
  refine ((((d.mul (d.add_const _)).const_add _).const_mul _).exp.const_mul _).congr_deriv ?_
  --> ⊢ c i * (Real.exp (-al i * (‖x - R‖ ^ 2 + ((fun x => x) * fun x_1 => x_1 + 2 * (x.ofLp k - R.ofLp k)) 0)) * (-al i * (1 * (0 + 2 * (x.ofLp k - R.ofLp k)) + 0 * 1))) = … * (x.ofLp k - R.ofLp k)
  simp;/-> ⊢ c i * (Real.exp (-(al i * ‖x - R‖ ^ 2)) * (al i * (2 * (x.ofLp k - R.ofLp k)))) = 2 * al i * c i * Real.exp (-(al i * ‖x - R‖ ^ 2)) * (x.ofLp k - R.ofLp k) -/ ring
lemma ga_lap (a) (R x:Space):∑k,pd (unit k) (pd (unit k) fun x=>CC a ‖x-R‖) x=2*LL a ‖x-R‖ := by
  have e (k):pd (unit k) (fun x:Space=>x k-R k) x=1 := by
    apply pd_of_line (by fun_prop)
    --> ⊢ HasDerivAt (fun t => (x + t • unit k).ofLp k - R.ofLp k) 1 0
    simp [unit]; /-> ⊢ HasDerivAt (HAdd.hAdd (x.ofLp k)) 1 0 -/ exact (hasDerivAt_id' (0:ℝ)).const_add (x k)
  have m (c k):=pd_mul (v:=unit k) (g:=fun x:Space=>x k-R k) ((ga_smooth c R).differentiable (by simp) x) (by fun_prop)
  --> m : ∀ (c : ℕ → ℝ) (k : Fin 3), pd (unit k) (fun y => ga c 0 ‖y - R‖ * (y.ofLp k - R.ofLp k)) x = pd (unit k) (fun x => ga c 0 ‖x - R‖) x * (x.ofLp k - R.ofLp k) + ga c 0 ‖x - R‖ * pd (unit k) (fun x => x.ofLp k - R.ofLp k) x
  simp only [CC,ga_pd,m,e,Fin.sum_univ_three]
  simp only [LL,ga,sum_mul,←sum_add_distrib,mul_sum,nsq,PiLp.sub_apply]
  exact sum_congr rfl fun _ _=>by ring
lemma wint {V u:Space→ℝ} (h:Weight V) (hu:Test u):Integrable fun x=>V x*u x^2 := by fun_prop
lemma core1 {f u L:Space→ℝ} {z:ℝ} (R:Space) (hz:0<z) (s:ContDiff ℝ (⊤:ℕ∞) f) (hf:Rapid f) (hL:Rapid L) (hu:Test u)
 (l:∀x,∑k,pd (unit k) (pd (unit k) f) x=2*L x):
 (∫x,(f x*L x-z^2/8*f x^2+z/‖x-R‖*f x^2)*u x^2)≤(∫x,f x^2*gradSq u x)/2+3*z^2/8*(∫x,(f x*(√(z^3/Real.pi)*Real.exp (-z*‖x-R‖)))*u x)^2 := by
  have t:Test fun x=>f x*u x := ⟨s.mul hu.1,hu.2.mul_left⟩
  have g:=hydrogen_gap hz R t
  --> g : (-z ^ 2 / 8 * ∫ (x : Space), (f x * u x) ^ 2) - 3 * z ^ 5 / (8 * Real.pi) * (∫ (x : Space), Real.exp (-z * ‖x - R‖) * (f x * u x)) ^ 2 ≤ form₁ (fun x => -z / ‖x - R‖) (fun x => f x * u x) fun x => f x * u x
  rw [form₁_self (by fun_prop) t.trial] at g
  --> g : … ≤ (∫ (x : Space), gradSq (fun x => f x * u x) x) / 2 + ∫ (x : Space), -z / ‖x - R‖ * (f x * u x) ^ 2
  have sm {f:Space→ℝ} (s:ContDiff ℝ (⊤:ℕ∞) f) (v):ContDiff ℝ (⊤:ℕ∞) (pd v f) := (s.fderiv_right (by simp)).clm_apply contDiff_const
  have a:(∫x,gradSq (fun x=>f x*u x) x)=(∫x,f x^2*gradSq u x)-2*∫x,f x*L x*u x^2 := by
    simp only [gradSq,mul_sum]
    --> ⊢ ∫ (x : Space), ∑ k, pd (unit k) (fun x => f x * u x) x ^ 2 = (∫ (x : Space), ∑ i, f x ^ 2 * pd (unit i) u x ^ 2) - …
    rw [integral_finset_sum _ (fun k _=>by generalize (fun x=>f x*u x)=w at t;fun_prop),integral_finset_sum _ (fun k _=>by fun_prop)]
    --> ⊢ ∑ i, ∫ (a : Space), pd (unit i) (fun x => f x * u x) a ^ 2 = (∑ i, ∫ (a : Space), f a ^ 2 * pd (unit i) u a ^ 2) - …
    simp only [integral_pd_mul_sq s hu,sum_sub_distrib]
    --> ⊢ (∑ x, ∫ (x_1 : Space), f x_1 ^ 2 * pd (unit x) u x_1 ^ 2) - ∑ x, ∫ (x_1 : Space), f x_1 * pd (unit x) (pd (unit x) f) x_1 * u x_1 ^ 2 = …
    congr 1
    --> ⊢ ∑ x, ∫ (x_1 : Space), f x_1 * pd (unit x) (pd (unit x) f) x_1 * u x_1 ^ 2 = 2 * ∫ (x : Space), f x * L x * u x ^ 2
    rw [←integral_finset_sum,←integral_const_mul]
    --> ⊢ ∫ (a : Space), ∑ i, f a * pd (unit i) (pd (unit i) f) a * u a ^ 2 = ∫ (a : Space), 2 * (f a * L a * u a ^ 2)
    · congr 1;funext x;rw [←sum_mul,←mul_sum,l];/-> x : Space  ⊢ f x * (2 * L x) * u x ^ 2 = 2 * (f x * L x * u x ^ 2) -/ ring
    --> ⊢ ∀ i ∈ univ, Integrable (fun x => f x * pd (unit i) (pd (unit i) f) x * u x ^ 2) volume
    · intro k _
      --> k : Fin 3;  a✝ : k ∈ univ
      --> ⊢ Integrable (fun x => f x * pd (unit k) (pd (unit k) f) x * u x ^ 2) volume
      simpa [sq,mul_assoc] using hu.integrable_mul ((s.mul (sm (sm s (unit k)) (unit k))).mul hu.1).continuous
  have b:(∫x,(f x*(√(z^3/Real.pi)*Real.exp (-z*‖x-R‖)))*u x)=√(z^3/Real.pi)*∫x,Real.exp (-z*‖x-R‖)*(f x*u x) := by
    rw [←integral_const_mul];congr 1;funext x;/-> x : Space  ⊢ … = √(z ^ 3 / Real.pi) * (Real.exp (-z * ‖x - R‖) * (f x * u x)) -/ ring
  have c:(∫x,(f x*L x-z^2/8*f x^2+z/‖x-R‖*f x^2)*u x^2)=(∫x,f x*L x*u x^2)-z^2/8*(∫x,(f x*u x)^2)-∫x,-z/‖x-R‖*(f x*u x)^2 := by
    rw [←integral_const_mul,←integral_sub (by fun_prop) (by fun_prop),←integral_sub (by fun_prop) (by fun_prop)];congr 1;funext x;/-> x : Space  ⊢ … = f x * L x * u x ^ 2 - z ^ 2 / 8 * (f x * u x) ^ 2 - -z / ‖x - R‖ * (f x * u x) ^ 2 -/ ring
  rw [b,c,mul_pow,Real.sq_sqrt (by positivity)];rw [a] at g
  --> g : … ≤ ((∫ (x : Space), f x ^ 2 * gradSq u x) - 2 * ∫ (x : Space), f x * L x * u x ^ 2) / 2 + …
  --> ⊢ ((∫ (x : Space), f x * L x * u x ^ 2) - z ^ 2 / 8 * ∫ (x : Space), (f x * u x) ^ 2) - ∫ (x : Space), -z / ‖x - R‖ * (f x * u x) ^ 2 ≤ … + 3 * z ^ 2 / 8 * (z ^ 3 / Real.pi * (∫ (x : Space), Real.exp (-z * ‖x - R‖) * (f x * u x)) ^ 2)
  linear_combination g
def U1 (a:ℕ) (x:Space) := CC a ‖x-XX a‖*LL a ‖x-XX a‖-ze a^2/8*CC a ‖x-XX a‖^2+ze a/‖x-XX a‖*CC a ‖x-XX a‖^2
lemma wsum {f:ℕ→Space→ℝ} (h:∀a,Weight (f a)):Weight fun x=>∑a∈range 7,f a x := by fun_prop
lemma offn:∀ᵐx:Space,∀a,x≠XX a := ae_all_iff.2 fun a=>by simp [ae_iff]
def orb (a:ℕ) (x:Space) := CC a ‖x-XX a‖*(√(ze a^3/Real.pi)*Real.exp (-ze a*‖x-XX a‖))
lemma oneb (h:A.Facts) {v u:Space→ℝ} (hv:Weight v) (hu:Test u)
 (g:∀ᵐx,0<WW x ∧ ‖FF x‖^2/WW x/2≤(∑a∈range 7,(RR a ‖x-XX a‖+nZ a/‖x-XX a‖))+v x-ee):
 ee*(∫x,u x^2)≤form₁ v u u+∑a∈range 7,3*ze a^2/8*(∫x,orb a x*u x)^2 := by
  have rc (a):Rapid fun x=>CC a ‖x-XX a‖ := ga_rapid h _ _ _
  have rl (a):Rapid fun x=>LL a ‖x-XX a‖ := (ga_rapid h _ _ _).add (ga_rapid h _ _ _)
  have w1 (a):Weight (U1 a) := (show ∀f L:Space→ℝ,Rapid f→Rapid L→Weight fun x=>f x*L x-ze a^2/8*f x^2+ze a/‖x-XX a‖*f x^2 by intros;fun_prop) _ _ (rc a) (rl a)
  have d (a r):HasDerivAt (GG a) (2*GD a r) r := by
    unfold GG GD ga;simp only [pow_zero,one_mul,mul_sum]
    --> ⊢ HasDerivAt (fun r => ∑ x ∈ range 10, gg a x * Real.exp (-al x * r ^ 2)) (∑ i ∈ range 10, 2 * (-al i * gg a i * (r ^ 1 * Real.exp (-al i * r ^ 2)))) r
    refine HasDerivAt.fun_sum fun i _=>(((hasDerivAt_pow 2 r).const_mul _).exp.const_mul _).congr_deriv ?_
    --> i : ℕ;  x✝ : i ∈ range 10  ⊢ gg a i * (Real.exp (-al i * r ^ 2) * (-al i * (↑2 * r ^ (2 - 1)))) = …
    simp;/-> ⊢ gg a i * (Real.exp (-(al i * r ^ 2)) * (al i * (2 * r))) = 2 * (al i * gg a i * (r * Real.exp (-(al i * r ^ 2)))) -/ ring
  have wd (a k):=WeakDeriv.radial (g:=GG a) (g':=fun r=>2*GD a r) (XX a) Set.countable_empty (fun r _=>(d a r).continuousAt.continuousWithinAt) (fun r _ _=>d a r)
    ((show ∀f:Space→ℝ,Rapid f→Weight fun x=>f x/‖x-XX a‖ by intros;fun_prop) _ (ga_rapid h _ _ _))
    ((show ∀f:Space→ℝ,Rapid f→Weight fun x=>2*f x by intros;fun_prop) _ (ga_rapid h _ _ _)) k
  --> wd : ∀ (a : ℕ) (k : Fin 3), WeakDeriv (unit k) (fun x => GG a ‖x - XX a‖ / ‖x - XX a‖ * (x - XX a).ofLp k) fun x => GG a ‖x - XX a‖ / ‖x - XX a‖ + (2 * GD a ‖x - XX a‖ - GG a ‖x - XX a‖ / ‖x - XX a‖) * ((x - XX a).ofLp k / ‖x - XX a‖) ^ 2
  have ww:Weight WW := (show ∀f:ℕ→Space→ℝ,(∀a,Rapid (f a))→Weight fun x=>1-∑a∈range 7,f a x^2 by intros;fun_prop) _ rc
  have b:=barta (e:=unit) (w:=fun _=>WW) (V:=fun x=>2*(ee-v x-∑a∈range 7,U1 a x)) hu (fun k=>WeakDeriv.sum (range 7) fun a _=>wd a k) (fun _=>ww) (by fun_prop) (by
    --> ⊢ ∀ᵐ (x : Space), (∀ (k : Fin 3), 0 ≤ WW x ∧ (WW x = 0 → ∑ a ∈ range 7, GG a ‖x - XX a‖ / ‖x - XX a‖ * (x - XX a).ofLp k = 0)) ∧ 2 * (ee - v x - ∑ a ∈ range 7, U1 a x) ≤ ∑ k, (∑ a ∈ range 7, (GG a ‖x - XX a‖ / ‖x - XX a‖ + (2 * GD a ‖x - XX a‖ - GG a ‖x - XX a‖ / ‖x - XX a‖) * ((x - XX a).ofLp k / ‖x - XX a‖) ^ 2) - (∑ a ∈ range 7, GG a ‖x - XX a‖ / ‖x - XX a‖ * (x - XX a).ofLp k) ^ 2 / WW x)
    filter_upwards [g,offn] with x g n
    --> x : Space
    --> g : 0 < WW x ∧ ‖FF x‖ ^ 2 / WW x / 2 ≤ ∑ a ∈ range 7, (RR a ‖x - XX a‖ + nZ a / ‖x - XX a‖) + v x - ee
    --> n : ∀ (a : ℕ), x ≠ XX a
    refine ⟨fun _=>⟨g.1.le,fun e=>absurd e g.1.ne'⟩,?_⟩
    --> ⊢ 2 * (ee - v x - ∑ a ∈ range 7, U1 a x) ≤ ∑ k, (∑ a ∈ range 7, (GG a ‖x - XX a‖ / ‖x - XX a‖ + (2 * GD a ‖x - XX a‖ - GG a ‖x - XX a‖ / ‖x - XX a‖) * ((x - XX a).ofLp k / ‖x - XX a‖) ^ 2) - (∑ a ∈ range 7, GG a ‖x - XX a‖ / ‖x - XX a‖ * (x - XX a).ofLp k) ^ 2 / WW x)
    rw [sum_sub_distrib,sum_comm,←sum_div]
    --> ⊢ … ≤ ∑ y ∈ range 7, ∑ x_1, (GG y ‖x - XX y‖ / ‖x - XX y‖ + (2 * GD y ‖x - XX y‖ - GG y ‖x - XX y‖ / ‖x - XX y‖) * ((x - XX y).ofLp x_1 / ‖x - XX y‖) ^ 2) - (∑ i, (∑ a ∈ range 7, GG a ‖x - XX a‖ / ‖x - XX a‖ * (x - XX a).ofLp i) ^ 2) / WW x
    have e:∑k,(∑a∈range 7,GG a ‖x-XX a‖/‖x-XX a‖*(x-XX a) k)^2=‖FF x‖^2 := by
      rw [nsq];/-> ⊢ … = (FF x).ofLp 0 ^ 2 + (FF x).ofLp 1 ^ 2 + (FF x).ofLp 2 ^ 2 -/ simp [FF,Fin.sum_univ_three]
    have f (a):∑k,(GG a ‖x-XX a‖/‖x-XX a‖+(2*GD a ‖x-XX a‖-GG a ‖x-XX a‖/‖x-XX a‖)*((x-XX a) k/‖x-XX a‖)^2)=2*((RR a ‖x-XX a‖+nZ a/‖x-XX a‖)-U1 a x) := by
      have:∑k,((x-XX a) k/‖x-XX a‖)^2=1 := by
        simp only [div_pow];rw [←sum_div,Fin.sum_univ_three,←nsq,div_self];/-> ⊢ ‖x - XX a‖ ^ 2 ≠ 0 -/ simpa [sub_eq_zero] using n a
      rw [sum_add_distrib,←mul_sum,this,Fin.sum_univ_three,RR,U1];/-> ⊢ GG a ‖x - XX a‖ / ‖x - XX a‖ + GG a ‖x - XX a‖ / ‖x - XX a‖ + GG a ‖x - XX a‖ / ‖x - XX a‖ + … * 1 = 2 * (CC a ‖x - XX a‖ * LL a ‖x - XX a‖ + ze a ^ 2 / 8 * -CC a ‖x - XX a‖ ^ 2 + GD a ‖x - XX a‖ + (ze a * CC a ‖x - XX a‖ ^ 2 + GG a ‖x - XX a‖ - nZ a) / ‖x - XX a‖ + nZ a / ‖x - XX a‖ - (CC a ‖x - XX a‖ * LL a ‖x - XX a‖ - ze a ^ 2 / 8 * CC a ‖x - XX a‖ ^ 2 + ze a / ‖x - XX a‖ * CC a ‖x - XX a‖ ^ 2)) -/ ring
    simp only [e,f];rw [←mul_sum,sum_sub_distrib];/-> ⊢ … ≤ 2 * (∑ x_1 ∈ range 7, (RR x_1 ‖x - XX x_1‖ + nZ x_1 / ‖x - XX x_1‖) - ∑ x_1 ∈ range 7, U1 x_1 x) - ‖FF x‖ ^ 2 / WW x -/ linarith [g.2])
  --> b : ∫ (x : Space), 2 * (ee - v x - ∑ a ∈ range 7, U1 a x) * u x ^ 2 ≤ ∫ (x : Space), ∑ k, WW x * pd (unit k) u x ^ 2
  have c:∑a∈range 7,(∫x,U1 a x*u x^2)≤∑a∈range 7,((∫x,CC a ‖x-XX a‖^2*gradSq u x)/2+3*ze a^2/8*(∫x,orb a x*u x)^2) :=
    sum_le_sum fun a ha=>core1 (XX a) (h.2.1 a (mem_range.1 ha)).1 (ga_smooth _ _) (rc a) (rl a) hu (ga_lap a _)
  have i (a):Integrable fun x=>CC a ‖x-XX a‖^2*gradSq u x := (show ∀f:Space→ℝ,Rapid f→Integrable fun x=>f x^2*gradSq u x by intros;unfold gradSq;fun_prop) _ (rc a)
  have e (x):∑k,WW x*pd (unit k) u x^2=gradSq u x-∑a∈range 7,CC a ‖x-XX a‖^2*gradSq u x := by
    rw [←mul_sum,←sum_mul,WW,gradSq];/-> ⊢ (1 - ∑ a ∈ range 7, CC a ‖x - XX a‖ ^ 2) * ∑ i, pd (unit i) u x ^ 2 = ∑ k, pd (unit k) u x ^ 2 - (∑ i ∈ range 7, CC i ‖x - XX i‖ ^ 2) * ∑ k, pd (unit k) u x ^ 2 -/ ring
  simp only [e,mul_assoc,sub_mul,sum_mul] at b
  --> b : ∫ (x : Space), 2 * (ee * u x ^ 2 - v x * u x ^ 2 - ∑ i ∈ range 7, U1 i x * u x ^ 2) ≤ ∫ (x : Space), gradSq u x - ∑ a ∈ range 7, CC a ‖x - XX a‖ ^ 2 * gradSq u x
  rw [integral_const_mul,integral_sub (by fun_prop) (by fun_prop),integral_sub (by fun_prop) (by fun_prop),integral_sub (by unfold gradSq;fun_prop) (integrable_finset_sum _ fun a _=>i a),integral_finset_sum _ (fun a _=>i a),integral_finset_sum _ (fun a _=>wint (w1 a) hu),integral_const_mul] at b
  --> b : 2 * (((ee * ∫ (a : Space), u a ^ 2) - ∫ (a : Space), v a * u a ^ 2) - ∑ i ∈ range 7, ∫ (a : Space), U1 i a * u a ^ 2) ≤ (∫ (a : Space), gradSq u a) - ∑ i ∈ range 7, ∫ (a : Space), CC i ‖a - XX i‖ ^ 2 * gradSq u a
  rw [sum_add_distrib,←sum_div] at c
  --> c : … ≤ (∑ i ∈ range 7, ∫ (x : Space), CC i ‖x - XX i‖ ^ 2 * gradSq u x) / 2 + ∑ x ∈ range 7, 3 * ze x ^ 2 / 8 * (∫ (x_1 : Space), orb x x_1 * u x_1) ^ 2
  rw [form₁_self hv hu.trial];/-> ⊢ ee * ∫ (x : Space), u x ^ 2 ≤ ((∫ (x : Space), gradSq u x) / 2 + ∫ (x : Space), v x * u x ^ 2) + … -/ linarith
def YY (c:ℕ) (x:Space) := (∑a∈range 7,SS a c ‖x-XX a‖)-1/√(2*Real.pi*ws c)
lemma yex (n:ℕ):∃y:Space→ℝ,Measurable y ∧ (∃B,∀x,|y x|≤B) ∧ ∀x,(∃c≤n,y x=YY c x) ∧ ∀c≤n,YY c x≤y x := by
  have m (c):Measurable (YY c) := by
    apply Continuous.measurable;unfold YY SS softCoulomb;/-> ⊢ Continuous fun x => ∑ a ∈ range 7, ∑ k ∈ range 7, qq a k * (2 / √Real.pi * ∫ (t : ℝ) in 0..1 / √(ws c + dv k), Real.exp (-t ^ 2 * ‖x - XX a‖ ^ 2)) - 1 / √(2 * Real.pi * ws c) -/ fun_prop
  have b (c):∃B,∀x,|YY c x|≤B := ⟨(∑a∈range 7,∑k∈range 7,|qq a k| *(2*(1/√(ws c+dv k))/√Real.pi))+|1/√(2*Real.pi*ws c)|,fun x=>(abs_sub _ _).trans (add_le_add ((abs_sum_le_sum_abs _ _).trans (sum_le_sum fun a _=>(abs_sum_le_sum_abs _ _).trans (sum_le_sum fun k _=>by
    --> c : ℕ;  x : Space;  a : ℕ;  x✝¹ : a ∈ range 7;  k : ℕ;  x✝ : k ∈ range 7
    --> ⊢ |qq a k * softCoulomb (1 / √(ws c + dv k)) ‖x - XX a‖| ≤ |qq a k| * (2 * (1 / √(ws c + dv k)) / √Real.pi)
    rw [abs_mul];exact mul_le_mul_of_nonneg_left (abs_softCoulomb_le (by positivity) _) (abs_nonneg _)))) le_rfl)⟩
  induction n with
  --> ⊢ ∃ y, Measurable y ∧ (∃ B, ∀ (x : Space), |y x| ≤ B) ∧ ∀ (x : Space), (∃ c ≤ 0, y x = YY c x) ∧ ∀ c ≤ 0, YY c x ≤ y x
  | zero=>exact ⟨_,m 0,b 0,by simp⟩
  | succ n ih=>
    --> ih : ∃ y, Measurable y ∧ (∃ B, ∀ (x : Space), |y x| ≤ B) ∧ ∀ (x : Space), (∃ c ≤ n, y x = YY c x) ∧ ∀ c ≤ n, YY c x ≤ y x
    --> ⊢ ∃ y, Measurable y ∧ (∃ B, ∀ (x : Space), |y x| ≤ B) ∧ ∀ (x : Space), (∃ c ≤ n + 1, y x = YY c x) ∧ ∀ c ≤ n + 1, YY c x ≤ y x
    obtain ⟨y,my,⟨B,hB⟩,H⟩:=ih
    --> y : Space → ℝ;  my : Measurable y;  H : ∀ (x : Space), (∃ c ≤ n, y x = YY c x) ∧ ∀ c ≤ n, YY c x ≤ y x
    --> B : ℝ;  hB : ∀ (x : Space), |y x| ≤ B
    obtain ⟨D,hD⟩:=b (n+1)
    --> D : ℝ;  hD : ∀ (x : Space), |YY (n + 1) x| ≤ D
    refine ⟨_,my.max (m (n+1)),⟨max B D,fun x=>abs_max_le_max_abs_abs.trans (max_le_max (hB x) (hD x))⟩,fun x=>?_⟩
    --> x : Space
    --> ⊢ (∃ c ≤ n + 1, max (y x) (YY (n + 1) x) = YY c x) ∧ ∀ c ≤ n + 1, YY c x ≤ max (y x) (YY (n + 1) x)
    obtain ⟨⟨c,l,e⟩,H⟩:=H x
    --> H : ∀ c ≤ n, YY c x ≤ y x;  c : ℕ;  l : c ≤ n;  e : y x = YY c x
    constructor
    --> ⊢ ∃ c ≤ n + 1, max (y x) (YY (n + 1) x) = YY c x
    · rcases max_choice (y x) (YY (n+1) x) with t|t
      --> t : max (y x) (YY (n + 1) x) = y x
      exacts [⟨c,by omega,t.trans e⟩,⟨_,le_rfl,t⟩]
    --> ⊢ ∀ c ≤ n + 1, YY c x ≤ max (y x) (YY (n + 1) x)
    · intro c hc
      --> l : c✝ ≤ n;  e : y x = YY c✝ x;  hc : c ≤ n + 1
      rcases Nat.of_le_succ hc with t|rfl
      --> t : c ≤ n
      exacts [le_max_of_le_left (H c t),le_max_right _ _]
lemma low (h:A.Facts) (g:∀x,(∀a,x≠XX a)→Good x):lowv≤quantity := by
  have reg:=regular_molecule 16 8 nuclei
  --> reg : Regular (molecule 16 8 nuclei)
  refine reg.le_groundEnergy_iff.2 fun ψ t P=>?_
  --> ψ : (Fin 16 → Space) → ℝ;  t : Test ψ;  P : (molecule 16 8 nuclei).Allowed ψ
  --> ⊢ lowv * ∫ (x : Fin 16 → Space), ψ x ^ 2 ≤ (molecule 16 8 nuclei).energy ψ
  obtain ⟨y,my,⟨B,hB⟩,H⟩:=yex 27
  --> y : Space → ℝ;  my : Measurable y
  --> H : ∀ (x : Space), (∃ c ≤ 27, y x = YY c x) ∧ ∀ c ≤ 27, YY c x ≤ y x;  B : ℝ
  --> hB : ∀ (x : Space), |y x| ≤ B
  have wy:Weight y := Weight.mono (g:=fun _=>B) (by fun_prop) my.aestronglyMeasurable hB
  let v:=fun x=>y x-∑a∈range 7,nZ a/‖x-XX a‖
  have wv:Weight v := by unfold v;/-> ⊢ Weight fun x => y x - ∑ a ∈ range 7, nZ a / ‖x - XX a‖ -/ fun_prop
  have wi (i:Fin 16):Weight fun x:Config 16=>v (x i) := Weight.sub (Weight.mono (g:=fun _=>B) (by fun_prop) (my.comp (measurable_pi_apply i)).aestronglyMeasurable fun x=>hB _) (by fun_prop)
  have I {V:Config 16→ℝ} (w:Weight V):Integrable fun x=>V x*ψ x^2 := by fun_prop
  have o (a) (ha:a∈range 7):Rapid (orb a) ∧ (∫x,orb a x^2)≤1 := by
    have z:=(h.2.1 a (mem_range.1 ha)).1
    --> z : 0 < ze a
    have m:(0,0,0)∈hydrogenShells 1 := by first | decide | simp [hydrogenShells]
    let f:=fun x=>hydrogenState (ze a) (0,0,0) (x-XX a)
    have tf:Trial f := (show ∀f:Space→ℝ,Trial f→Trial fun x=>f (x-XX a) by intros;fun_prop) _ (trial_hydrogenState z m)
    have e:orb a=fun x=>CC a ‖x-XX a‖*f x := by funext x;/-> x : Space  ⊢ orb a x = CC a ‖x - XX a‖ * f x -/ simp only [f,hydrogenState_zero z,orb]
    have n:(∫x,f x^2)=1 := by
      refine (integral_sub_right_eq_self (fun x=>hydrogenState (ze a) (0,0,0) x^2) (XX a)).trans ?_
      --> ⊢ ∫ (x : Space), hydrogenState (ze a) (0, 0, 0) x ^ 2 ∂volume = 1
      simpa [sq] using hydrogenState_orthonormal z m m
    rw [e,←n]
    --> ⊢ (Rapid fun x => CC a ‖x - XX a‖ * f x) ∧ ∫ (x : Space), (fun x => CC a ‖x - XX a‖ * f x) x ^ 2 ≤ ∫ (x : Space), f x ^ 2
    refine ⟨(show ∀c:Space→ℝ,Rapid c→Rapid fun x=>c x*f x by intros;fun_prop) _ (ga_rapid h _ _ _),integral_mono_of_nonneg (.of_forall fun _=>sq_nonneg _) (by fun_prop) ?_⟩
    --> ⊢ (fun x => (fun x => CC a ‖x - XX a‖ * f x) x ^ 2) ≤ᵐ[volume] fun x => f x ^ 2
    filter_upwards [offn] with x n
    --> x : Space;  n : ∀ (a : ℕ), x ≠ XX a  ⊢ (CC a ‖x - XX a‖ * f x) ^ 2 ≤ f x ^ 2
    rw [mul_pow];apply mul_le_of_le_one_left (sq_nonneg _)
    --> ⊢ CC a ‖x - XX a‖ ^ 2 ≤ 1
    exact (single_le_sum (f:=fun a=>CC a ‖x-XX a‖^2) (fun _ _=>sq_nonneg _) ha).trans (sub_pos.1 (g x n).1).le
  have f (s):=filling_squares (up:=8) (w:=fun a=>3*ze a^2/8) s (by norm_num) P t wv (fun a ha=>(o a ha).1) (fun _ _=>by positivity) fun u hu=>oneb h wv hu (by
    --> s : ℕ;  u : Space → ℝ;  hu : Test u
    --> ⊢ ∀ᵐ (x : Space), 0 < WW x ∧ ‖FF x‖ ^ 2 / WW x / 2 ≤ ∑ a ∈ range 7, (RR a ‖x - XX a‖ + nZ a / ‖x - XX a‖) + v x - ee
    filter_upwards [offn] with x n
    --> x : Space;  n : ∀ (a : ℕ), x ≠ XX a
    obtain ⟨w,c,l,e⟩:=g x n
    --> w : 0 < WW x;  c : ℕ;  l : c < 28
    --> e : ‖FF x‖ ^ 2 / WW x / 2 ≤ ∑ a ∈ range 7, (RR a ‖x - XX a‖ + SS a c ‖x - XX a‖) - 1 / √(2 * Real.pi * ws c) - ee
    have k:=(H x).2 c (by omega)
    --> k : YY c x ≤ y x
    simp only [sum_add_distrib,YY,v] at e k ⊢
    --> k : ∑ a ∈ range 7, SS a c ‖x - XX a‖ - 1 / √(2 * Real.pi * ws c) ≤ y x
    --> e : ‖FF x‖ ^ 2 / WW x / 2 ≤ ∑ x_1 ∈ range 7, RR x_1 ‖x - XX x_1‖ + ∑ x_1 ∈ range 7, SS x_1 c ‖x - XX x_1‖ - 1 / √(2 * Real.pi * ws c) - ee
    --> ⊢ 0 < WW x ∧ ‖FF x‖ ^ 2 / WW x / 2 ≤ ∑ x_1 ∈ range 7, RR x_1 ‖x - XX x_1‖ + ∑ x_1 ∈ range 7, nZ x_1 / ‖x - XX x_1‖ + (y x - ∑ x_1 ∈ range 7, nZ x_1 / ‖x - XX x_1‖) - ee
    exact ⟨w,by linarith⟩)
  --> f : ∀ (s : ℕ), (↑(spinCount 16 8 s) * ee - ∑ a ∈ range 7, 3 * ze a ^ 2 / 8 * ∫ (y : Space), orb a y ^ 2) * ∫ (x : Config 16), ψ x ^ 2 ≤ ∑ i with spin 8 i = s, ((∫ (x : Config 16), gradSqOf i ψ x) / 2 + ∫ (x : Config 16), v (x i) * ψ x ^ 2)
  have F:=add_spins (f 0) (f 1)
  --> F : ((↑(spinCount 16 8 0) * ee - ∑ a ∈ range 7, 3 * ze a ^ 2 / 8 * ∫ (y : Space), orb a y ^ 2) * ∫ (x : Config 16), ψ x ^ 2) + (↑(spinCount 16 8 1) * ee - ∑ a ∈ range 7, 3 * ze a ^ 2 / 8 * ∫ (y : Space), orb a y ^ 2) * ∫ (x : Config 16), ψ x ^ 2 ≤ ∑ i, ((∫ (x : Config 16), gradSqOf i ψ x) / 2 + ∫ (x : Config 16), v (x i) * ψ x ^ 2)
  have p (x:Config 16) (hx:∀i j,i≠j→x i-x j≠0):(∑i,v (x i))+(nrep-jj/2)≤(molecule 16 8 nuclei).potential x := by
    choose c l e using fun i=>(H (x i)).1
    --> c : Fin 16 → ℕ;  l : ∀ (i : Fin 16), c i ≤ 27;  e : ∀ (i : Fin 16), y (x i) = YY (c i) (x i)
    have O:=onsager_clouds x (w:=fun i=>ws (c i)) (fun i=>h.2.2.1 _ (Nat.lt_succ_of_le (l i))) (range 7×ˢrange 7) (fun a=>qq a.1 a.2) (fun a=>XX a.1) (v:=fun a=>dv a.2) (fun a ha=>(h.2.1 _ (mem_range.1 (mem_product.1 ha).2)).2.1)
    --> O : ∑ i, (∑ a ∈ range 7 ×ˢ range 7, qq a.1 a.2 * softCoulomb (1 / √(ws (c i) + dv a.2)) ‖x i - XX a.1‖ - 1 / √(2 * Real.pi * ws (c i))) - (∑ a ∈ range 7 ×ˢ range 7, ∑ b ∈ range 7 ×ˢ range 7, qq a.1 a.2 * softCoulomb (1 / √(dv a.2 + dv b.2)) ‖XX a.1 - XX b.1‖ * qq b.1 b.2) / 2 ≤ ∑ i, ∑ j < i, softCoulomb (1 / √(ws (c i) + ws (c j))) ‖x i - x j‖
    replace O:=O.trans (sum_le_sum fun i _=>sum_le_sum fun j hj=>softCoulomb_le _ (norm_pos_iff.2 (hx i j (mem_Iio.1 hj).ne')))
    --> O : … ≤ ∑ i, ∑ i_1 < i, 1 / ‖x i - x i_1‖
    have d (m a b):softCoulomb m ‖XX a-XX b‖=sof m (dd a b) := by
      rw [softCoulomb_eq_boys,nsq];/-> ⊢ 2 * m / √Real.pi * boys 0 (m ^ 2 * ((XX a - XX b).ofLp 0 ^ 2 + (XX a - XX b).ofLp 1 ^ 2 + (XX a - XX b).ofLp 2 ^ 2)) = sof m (dd a b) -/ simp [sof,dd,XX,sum_range_succ]
    simp only [sum_product,d] at O
    --> O : ∑ x_1, (∑ x_2 ∈ range 7, ∑ x_3 ∈ range 7, qq x_2 x_3 * softCoulomb (1 / √(ws (c x_1) + dv x_3)) ‖x x_1 - XX x_2‖ - 1 / √(2 * Real.pi * ws (c x_1))) - (∑ x ∈ range 7, ∑ x_1 ∈ range 7, ∑ x_2 ∈ range 7, ∑ x_3 ∈ range 7, qq x x_1 * sof (1 / √(dv x_1 + dv x_3)) (dd x x_2) * qq x_2 x_3) / 2 ≤ ∑ i, ∑ i_1 < i, 1 / ‖x i - x i_1‖
    simp only [molecule,coulomb,nuc_eq,sum_nucleiOf,nuclearRepulsion_nucleiOf,v,e,YY,SS,nrep,jj,dd,XX,sum_sub_distrib] at O ⊢
    --> O : ∑ x_1, ∑ x_2 ∈ range 7, ∑ x_3 ∈ range 7, qq x_2 x_3 * softCoulomb (1 / √(ws (c x_1) + dv x_3)) ‖x x_1 - !₂[nX x_2 0, nX x_2 1, nX x_2 2]‖ - ∑ x, 1 / √(2 * Real.pi * ws (c x)) - (∑ x ∈ range 7, ∑ x_1 ∈ range 7, ∑ x_2 ∈ range 7, ∑ x_3 ∈ range 7, qq x x_1 * sof (1 / √(dv x_1 + dv x_3)) (∑ k ∈ range 3, (nX x k - nX x_2 k) ^ 2) * qq x_2 x_3) / 2 ≤ ∑ i, ∑ i_1 < i, 1 / ‖x i - x i_1‖
    --> ⊢ (long)
    linarith
  have ne:∀ᵐx:Config 16,∀i j,i≠j→x i-x j≠0 := by
    refine ae_all_iff.2 fun i=>ae_all_iff.2 fun j=>Filter.eventually_imp_distrib_left.2 fun n=>?_
    --> i j : Fin 16;  n : i ≠ j  ⊢ ∀ᵐ (x : Config 16), x i - x j ≠ 0
    filter_upwards [ae_line_misses (E:=Config 16) (ContinuousLinearMap.proj (R:=ℝ) (φ:=fun _:Fin 16=>Space) i-ContinuousLinearMap.proj j) (fun y=>⟨Pi.single i y,by simp [n.symm]⟩) 0 0] with x k
    --> x : Config 16
    --> k : ∀ (t : ℝ), (ContinuousLinearMap.proj i - ContinuousLinearMap.proj j) (x + t • 0) ≠ 0
    simpa using k 0
  have Q:=integral_mono_ae (I (V:=fun x=>(∑i,v (x i))+(nrep-jj/2)) (Weight.add (Weight.sum _ fun i _=>wi i) (by fun_prop))) (I reg.weight) (ne.mono fun x k=>mul_le_mul_of_nonneg_right (p x k) (sq_nonneg _))
  --> Q : ∫ (x : Config 16), (∑ i, v (x i) + (nrep - jj / 2)) * ψ x ^ 2 ≤ ∫ (x : Config 16), (molecule 16 8 nuclei).potential x * ψ x ^ 2
  simp only [add_mul,sum_mul] at Q
  --> Q : ∫ (x : Config 16), ∑ i, v (x i) * ψ x ^ 2 + (nrep - jj / 2) * ψ x ^ 2 ≤ …
  rw [integral_add (integrable_finset_sum _ fun i _=>I (wi i)) (by fun_prop),integral_finset_sum _ fun i _=>I (wi i),integral_const_mul] at Q
  --> Q : (∑ i, ∫ (a : Config 16), v (a i) * ψ a ^ 2) + (nrep - jj / 2) * ∫ (a : Config 16), ψ a ^ 2 ≤ …
  have K:=mul_le_mul_of_nonneg_right (sum_le_sum fun a ha=>mul_le_of_le_one_right (show 0≤3*ze a^2/8 by positivity) (o a ha).2) (show 0≤∫x,ψ x^2 by positivity)
  --> K : (∑ i ∈ range 7, 3 * ze i ^ 2 / 8 * ∫ (x : Space), orb i x ^ 2) * ∫ (x : Fin 16 → Space), ψ x ^ 2 ≤ (∑ i ∈ range 7, 3 * ze i ^ 2 / 8) * ∫ (x : Fin 16 → Space), ψ x ^ 2
  rw [energy_eq reg.weight t.trial]
  --> ⊢ … ≤ ∑ i, (∫ (x : Config 16), gradSqOf i ψ x) / (2 * (molecule 16 8 nuclei).mass i) + ∫ (x : Fin 16 → Space), (molecule 16 8 nuclei).potential x * ψ x ^ 2
  simp only [show ∀i,(molecule 16 8 nuclei).mass i=1 from fun _=>rfl,mul_one,lowv]
  --> ⊢ (16 * ee - 2 * ∑ a ∈ range 7, 3 * ze a ^ 2 / 8 - jj / 2 + nrep) * ∫ (x : Fin 16 → Space), ψ x ^ 2 ≤ ∑ x, (∫ (x_1 : Config 16), gradSqOf x ψ x_1) / 2 + …
  rw [sum_add_distrib,show spinCount 16 8 0=8 from rfl,show spinCount 16 8 1=8 from rfl] at F
  --> F : ((↑8 * ee - …) * ∫ (x : Config 16), ψ x ^ 2) + (↑8 * ee - …) * ∫ (x : Config 16), ψ x ^ 2 ≤ ∑ x, (∫ (x_1 : Config 16), gradSqOf x ψ x_1) / 2 + ∑ x, ∫ (x_1 : Config 16), v (x_1 x) * ψ x_1 ^ 2
  push_cast at F ⊢
  --> F : ((8 * ee - …) * ∫ (x : Config 16), ψ x ^ 2) + (8 * ee - …) * ∫ (x : Config 16), ψ x ^ 2 ≤ …
  linarith
end
end

-- Module B
def B.Facts : Prop :=
  (∀ «a» : ℕ, «a» < (7 : ℕ) → ((0 : ℝ) ≤ (Numerics.«nl» «a» (0 : ℕ)))) ∧
  True
section
open QM Numerics Finset
lemma scl {a b x:ℝ} (c:ℝ) (h:a≤ x∧x≤ b):min (c*a) (c*b)≤ c*x∧c*x≤ max (c*a) (c*b) := …  -- left out, as it's much like another proof
lemma ml_le {a b c d x y:ℝ} (h:a≤ x∧x≤ b) (k:c≤ y∧y≤ d):ml a b c d≤ x*y :=
  (min_le_min (scl a k).1 (scl b k).1).trans (by simpa only [mul_comm] using (scl y h).1)
def InC (i:ℕ) (r:ℝ) := 0<r∧rad i≤ r∧(i<440000→ r≤ rad (i+1))
lemma gab (h:A.Facts) {i r} (H:InC i r) (t a):gl t a i≤ ga (co t a) (pw t) r∧ga (co t a) (pw t) r≤ gh t a i := by
  obtain ⟨p,l,u⟩:=H
  --> p : 0 < r;  l : rad i ≤ r;  u : i < 440000 → r ≤ rad (i + 1)
  have z:0≤ rad i := by unfold rad;/-> ⊢ 0 ≤ ↑i / 16000 -/ positivity
  have e (k) (hk:k∈range 10):el (pw t) k i≤ r^pw t*Real.exp (-al k*r^2)∧r^pw t*Real.exp (-al k*r^2)≤ eh (pw t) k i := by
    have A:=h.1 k (mem_range.1 hk)
    --> A : 0.159 ≤ al k
    have:0≤ al k := by linarith
    unfold el eh;split_ifs with c
    --> c : i < 440000
    --> ⊢ rad i ^ pw t * Real.exp (-al k * rad (i + 1) ^ 2) ≤ r ^ pw t * Real.exp (-al k * r ^ 2) ∧ r ^ pw t * Real.exp (-al k * r ^ 2) ≤ rad (i + 1) ^ pw t * Real.exp (-al k * rad i ^ 2)
    · have u:=u c
      --> u : r ≤ rad (i + 1)
      have:=p.le.trans u
      --> this : 0 ≤ rad (i + 1)
      simp only [neg_mul];/-> ⊢ rad i ^ pw t * Real.exp (-(al k * rad (i + 1) ^ 2)) ≤ r ^ pw t * Real.exp (-(al k * r ^ 2)) ∧ r ^ pw t * Real.exp (-(al k * r ^ 2)) ≤ rad (i + 1) ^ pw t * Real.exp (-(al k * rad i ^ 2)) -/ constructor <;> gcongr
    --> c : ¬i < 440000
    --> ⊢ 0 ≤ r ^ pw t * Real.exp (-al k * r ^ 2) ∧ r ^ pw t * Real.exp (-al k * r ^ 2) ≤ Real.exp (-8)
    · have:(440000:ℝ)≤ i := by exact_mod_cast not_lt.1 c
      have R:27≤ r := by unfold rad at l;/-> l : ↑i / 16000 ≤ r -/ linarith
      refine ⟨by positivity,?_⟩
      --> ⊢ r ^ pw t * Real.exp (-al k * r ^ 2) ≤ Real.exp (-8)
      calc _≤ Real.exp r^2*Real.exp (-al k*r^2) := mul_le_mul_of_nonneg_right ((pow_le_pow_right₀ (by linarith) (by unfold pw;split_ifs <;> omega)).trans (pow_le_pow_left₀ p.le (by linarith [Real.add_one_le_exp r]) 2)) (by positivity)
        _≤ _ := by rw [sq,←Real.exp_add,←Real.exp_add,Real.exp_le_exp];/-> ⊢ r + r + -al k * r ^ 2 ≤ -8 -/ nlinarith [mul_le_mul_of_nonneg_right A (sq_nonneg r)]
  exact ⟨sum_le_sum fun k hk=>(scl _ (e k hk)).1,sum_le_sum fun k hk=>(scl _ (e k hk)).2⟩
noncomputable def f0 (a c:ℕ) (r:ℝ) := if c<28 then RR a r else if c=28 then GG a r else if c=29 then -GG a r else -CC a r^2
noncomputable def f1 (a c:ℕ) (r:ℝ) := f0 a c r+if c<28 then SS a c r else 0
lemma fine_le (h:A.Facts) (b:B.Facts) {i r a} (ha:a<7) (H:InC i r) (c):fine a c i≤ f0 a c r := by
  have C:gl 0 a i≤ CC a r∧CC a r≤ gh 0 a i := gab h H 0 a
  have G:gl 3 a i≤ GG a r∧GG a r≤ gh 3 a i := gab h H 3 a
  have c2l:c2 a i≤  -CC a r^2 := (ml_le C ⟨neg_le_neg C.2,neg_le_neg C.1⟩).trans_eq (by ring)
  unfold fine f0;split_ifs
  --> h✝ : c < 28  ⊢ rl a i ≤ RR a r
  · refine add_le_add (add_le_add (add_le_add (ml_le C ⟨add_le_add (gab h H 1 a).1 (gab h H 2 a).1,add_le_add (gab h H 1 a).2 (gab h H 2 a).2⟩) (mul_le_mul_of_nonneg_left c2l (by positivity))) (gab h H 4 a).1) ?_
    --> ⊢ dl (nl a i) i ≤ (ze a * CC a r ^ 2 + GG a r - nZ a) / r
    obtain ⟨p,l,u⟩:=H
    --> p : 0 < r;  l : rad i ≤ r;  u : i < 440000 → r ≤ rad (i + 1)
    trans nl a i/r
    --> ⊢ dl (nl a i) i ≤ nl a i / r
    · unfold dl
      --> ⊢ (if i = 0 then nl a i / rad (i + 1) else min (nl a i / rad i) (if i < 440000 then nl a i / rad (i + 1) else 0)) ≤ nl a i / r
      by_cases z:i=0
      --> z : i = 0
      · subst z;rw [if_pos rfl];/-> C : gl 0 a 0 ≤ CC a r ∧ CC a r ≤ gh 0 a 0;  G : gl 3 a 0 ≤ GG a r ∧ GG a r ≤ gh 3 a 0;  c2l : c2 a 0 ≤ -CC a r ^ 2;  l : rad 0 ≤ r;  u : 0 < 440000 → r ≤ rad (0 + 1)  ⊢ nl a 0 / rad (0 + 1) ≤ nl a 0 / r -/ exact div_le_div_of_nonneg_left (b.1 a ha) p (u (by omega))
      --> z : ¬i = 0
      have q:0<rad i := by unfold rad;/-> ⊢ 0 < ↑i / 16000 -/ positivity
      rw [if_neg z,min_comm];split_ifs with t
      --> t : i < 440000  ⊢ min (nl a i / rad (i + 1)) (nl a i / rad i) ≤ nl a i / r
      · exact (scl _ ⟨inv_anti₀ p (u t),inv_anti₀ q l⟩).1
      --> t : ¬i < 440000  ⊢ min 0 (nl a i / rad i) ≤ nl a i / r
      · simpa only [mul_zero,div_eq_mul_inv] using (scl (nl a i) ⟨inv_nonneg.2 p.le,inv_anti₀ q l⟩).1
    --> ⊢ nl a i / r ≤ (ze a * CC a r ^ 2 + GG a r - nZ a) / r
    · gcongr;unfold nl;/-> ⊢ ze a * ml (gl 0 a i) (gh 0 a i) (gl 0 a i) (gh 0 a i) + gl 3 a i - nZ a ≤ ze a * CC a r ^ 2 + GG a r - nZ a -/ nlinarith [ml_le C C,(h.2.1 a ha).1,G.1]
  --> h✝¹ : ¬c < 28;  h✝ : c = 28  ⊢ gl 3 a i ≤ GG a r
  exacts [G.1,neg_le_neg G.2,c2l]
lemma fmin_le (h:A.Facts) (b:B.Facts) {i r a} (ha:a<7) (p:0<r) (l:rad i≤ r) (c n) (u:i<440000→ r≤ rad (i+n+1)):fmin a c i n≤ f0 a c r := by
  induction n with
  --> u : i < 440000 → r ≤ rad (i + 0 + 1)  ⊢ fmin a c i 0 ≤ f0 a c r
  | zero=>rw [fmin];/-> ⊢ (if 0 = 0 then fine a c i else min (fmin a c i (0 - 1)) (fine a c (i + 0))) ≤ f0 a c r -/ simpa using fine_le h b ha ⟨p,l,u⟩ c
  | succ n ih=>
    --> ih : (i < 440000 → r ≤ rad (i + n + 1)) → fmin a c i n ≤ f0 a c r
    --> u : i < 440000 → r ≤ rad (i + (n + 1) + 1)  ⊢ fmin a c i (n + 1) ≤ f0 a c r
    rw [fmin];simp
    --> ⊢ fmin a c i n ≤ f0 a c r ∨ fine a c (i + (n + 1)) ≤ f0 a c r
    rcases le_total r (rad (i+n+1)) with t|t
    --> t : r ≤ rad (i + n + 1)
    exacts [.inl (ih fun _=>t),.inr (fine_le h b ha ⟨p,t,fun _=>u (by omega)⟩ c)]
lemma spt_le (h:A.Facts) (b:B.Facts) {r:ℝ} {a} (ha:a<7) (p:0<r) (c l i:ℕ) (L:(i:ℝ)≤ 2000*r) (u:i<55000→2000*r≤ i+2^l):spt l (min i 55000) a c≤ f1 a c r := by
  induction l generalizing i with
  | zero=>
    --> u : i < 55000 → 2000 * r ≤ ↑i + 2 ^ 0  ⊢ spt 0 (min i 55000) a c ≤ f1 a c r
    have m:((min i 55000:ℕ):ℝ)≤ i := by exact_mod_cast min_le_left _ _
    have U:min i 55000<55000→2000*r≤ (min i 55000:ℕ)+1 := fun t=>by
      --> t : min i 55000 < 55000  ⊢ 2000 * r ≤ ↑(min i 55000) + 1
      rw [min_eq_left (by omega)];/-> ⊢ 2000 * r ≤ ↑i + 1 -/ simpa using u (by omega)
    generalize min i 55000=j at *
    --> j : ℕ;  m : ↑j ≤ ↑i;  U : j < 55000 → 2000 * r ≤ ↑j + 1  ⊢ spt 0 j a c ≤ f1 a c r
    rw [spt];simp only [↓reduceIte,↓reduceDIte]
    --> ⊢ base j a c ≤ f1 a c r
    refine add_le_add (fmin_le h b ha p (by unfold rad;push_cast;linarith) c 7 fun t=>by have:=U (by omega);unfold rad;push_cast;linarith) ?_
    --> ⊢ (if c < 28 ∧ j < 55000 then ∑ k ∈ range 7, qq a k * sft c k j else 0) ≤ if c < 28 then SS a c r else 0
    have q (k) (hk:k∈range 7):=(h.2.1 a ha).2.2 k (mem_range.1 hk)
    --> q : ∀ k ∈ range 7, 0 ≤ qq a k
    by_cases t:c<28 <;> simp only [t,true_and,false_and,if_true,if_false,le_refl]
    --> t : c < 28  ⊢ (if j < 55000 then ∑ k ∈ range 7, qq a k * sft c k j else 0) ≤ SS a c r
    split_ifs with s
    --> s : j < 55000  ⊢ ∑ k ∈ range 7, qq a k * sft c k j ≤ SS a c r
    · refine sum_le_sum fun k hk=>mul_le_mul_of_nonneg_left ?_ (q k hk)
      --> k : ℕ;  hk : k ∈ range 7  ⊢ sft c k j ≤ softCoulomb (1 / √(ws c + dv k)) r
      have:r≤ ((j:ℝ)+1)/2000 := by linarith [U s]
      rw [sft,sof,←softCoulomb_eq_boys];unfold softCoulomb
      --> ⊢ 2 / √Real.pi * ∫ (t : ℝ) in 0..1 / √(ws c + dv k), Real.exp (-t ^ 2 * ((↑j + 1) / 2000) ^ 2) ≤ 2 / √Real.pi * ∫ (t : ℝ) in 0..1 / √(ws c + dv k), Real.exp (-t ^ 2 * r ^ 2)
      refine mul_le_mul_of_nonneg_left (intervalIntegral.integral_mono (by positivity) (Continuous.intervalIntegrable (by fun_prop) _ _) (Continuous.intervalIntegrable (by fun_prop) _ _) fun t=>?_) (by positivity)
      --> t : ℝ  ⊢ Real.exp (-t ^ 2 * ((↑j + 1) / 2000) ^ 2) ≤ Real.exp (-t ^ 2 * r ^ 2)
      simp only [neg_mul];/-> ⊢ Real.exp (-(t ^ 2 * ((↑j + 1) / 2000) ^ 2)) ≤ Real.exp (-(t ^ 2 * r ^ 2)) -/ gcongr
    --> s : ¬j < 55000  ⊢ 0 ≤ SS a c r
    · exact sum_nonneg fun k hk=>mul_nonneg (q k hk) (softCoulomb_nonneg (by positivity) _)
  | succ l ih=>
    --> ih : ∀ (i : ℕ), ↑i ≤ 2000 * r → (i < 55000 → 2000 * r ≤ ↑i + 2 ^ l) → spt l (min i 55000) a c ≤ f1 a c r
    --> u : i < 55000 → 2000 * r ≤ ↑i + 2 ^ (l + 1)  ⊢ spt (l + 1) (min i 55000) a c ≤ f1 a c r
    rw [spt];simp only [Nat.add_one_ne_zero,↓reduceIte,↓reduceDIte,Nat.add_sub_cancel]
    --> ⊢ min (spt l (min i 55000) a c) (spt l (min (min i 55000 + 2 ^ l) 55000) a c) ≤ f1 a c r
    by_cases t:i<55000→2000*r≤ i+2^l
    --> t : i < 55000 → 2000 * r ≤ ↑i + 2 ^ l
    · exact min_le_of_left_le (ih i L t)
    --> t : ¬(i < 55000 → 2000 * r ≤ ↑i + 2 ^ l)
    push Not at t
    --> t : i < 55000 ∧ ↑i + 2 ^ l < 2000 * r
    rw [min_eq_left t.1.le]
    --> ⊢ min (spt l i a c) (spt l (min (i + 2 ^ l) 55000) a c) ≤ f1 a c r
    exact min_le_of_right_le (ih _ (by push_cast;linarith) fun _=>by push_cast;/-> x✝ : i + 2 ^ l < 55000  ⊢ 2000 * r ≤ ↑i + 2 ^ l + 2 ^ l -/ linear_combination u t.1)
end

-- Module C
def C.Facts : Prop :=
  (∀ «a» : ℕ, «a» < (7 : ℕ) → (∀ «k» : ℕ, «k» < (3 : ℕ) → ((|(Numerics.«nX» «a» «k»)|) ≤ (5 : ℝ)))) ∧
  ((Numerics.«fini» ((1 : ℝ) + (∑ «a» ∈ Finset.range (7 : ℕ), (Numerics.«far» «a» (30 : ℕ)))) ((∑ «a» ∈ Finset.range (7 : ℕ), (Numerics.«far» «a» (27 : ℕ))) - (Numerics.«slf» (27 : ℕ))) (∑ «a» ∈ Finset.range (7 : ℕ), (max (-(Numerics.«far» «a» (28 : ℕ))) (-(Numerics.«far» «a» (29 : ℕ)))))) ≠ (0 : ℕ)) ∧
  (∀ «n» : ℕ, «n» < (2097152 : ℕ) → ((Numerics.«tree» (10 : ℕ) ((«n» / (16384 : ℕ)) * (1024 : ℕ)) (((«n» / (128 : ℕ)) % (128 : ℕ)) * (1024 : ℕ)) ((«n» % (128 : ℕ)) * (1024 : ℕ))) ≠ (0 : ℕ))) ∧
  True
section
open QM Numerics Finset
lemma look_le (h:A.Facts) (b:B.Facts) {r:ℝ} {a l i j:ℕ} (ha:a<7) (p:0<r) (c) (L:(i:ℝ)≤ 2000*r) (u:2000*r≤ j) (w:j≤ i+2*2^l):look l i j a c≤ f1 a c r := by
  rcases le_total (2000*r) (i+2^l) with t|t
  --> t : 2000 * r ≤ ↑i + 2 ^ l
  · exact min_le_of_left_le (spt_le h b ha p c l i L fun _=>t)
  --> t : ↑i + 2 ^ l ≤ 2000 * r
  · exact min_le_of_right_le (spt_le h b ha p c l _ (le_trans (by exact_mod_cast (by omega:j-2^l≤ i+2^l)) t) fun _=>u.trans (by exact_mod_cast (by omega:j≤ j-2^l+2^l)))
lemma dirb {d c:Space} {p G l u:ℝ} (r:0<‖d‖) (m:0<‖c‖) (h:‖d-c‖≤ p) (L:l≤ G) (U:u≤  -G):
 ‖(G/‖d‖) • d-((l-u)/2/‖c‖) • c‖≤ (l-u)/2-l+|(l-u)/2| *der ‖c‖ p := by
  have n {d:Space} (r:0<‖d‖):‖‖d‖⁻¹ • d‖=1 := by simp [norm_smul,r.ne']
  have P:0≤ p := (norm_nonneg _).trans h
  have e:‖‖d‖⁻¹ • d-‖c‖⁻¹ • c‖≤ der ‖c‖ p := by
    unfold der;split_ifs with t
    --> t : 1.3 * p < ‖c‖  ⊢ ‖‖d‖⁻¹ • d - ‖c‖⁻¹ • c‖ ≤ p / √((‖c‖ - p) * ‖c‖)
    · have q:0<‖c‖-p := by linarith
      have w:‖c‖-p≤ ‖d‖ := by linarith [norm_sub_norm_le c d,norm_sub_rev c d]
      rw [le_div_iff₀ (by positivity)];apply le_of_sq_le_sq _ P
      --> ⊢ (‖‖d‖⁻¹ • d - ‖c‖⁻¹ • c‖ * √((‖c‖ - p) * ‖c‖)) ^ 2 ≤ p ^ 2
      rw [mul_pow,Real.sq_sqrt (by positivity)]
      --> ⊢ ‖‖d‖⁻¹ • d - ‖c‖⁻¹ • c‖ ^ 2 * ((‖c‖ - p) * ‖c‖) ≤ p ^ 2
      calc _≤ ‖‖d‖⁻¹ • d-‖c‖⁻¹ • c‖^2*(‖d‖*‖c‖) := by gcongr
        _=‖d-c‖^2-(‖d‖-‖c‖)^2 := by rw [norm_sub_sq_real,norm_sub_sq_real,n r,n m,real_inner_smul_left,real_inner_smul_right];field_simp;/-> ⊢ ‖d‖ * ‖c‖ - 2 * inner ℝ d c + ‖d‖ * ‖c‖ = ‖d‖ ^ 2 - 2 * inner ℝ d c + ‖c‖ ^ 2 - (‖d‖ - ‖c‖) ^ 2 -/ ring
        _≤ ‖d-c‖^2 := sub_le_self _ (sq_nonneg _)
        _≤ _ := by gcongr
    --> t : ¬1.3 * p < ‖c‖  ⊢ ‖‖d‖⁻¹ • d - ‖c‖⁻¹ • c‖ ≤ 2
    · exact (norm_sub_le _ _).trans (by rw [n r,n m];/-> ⊢ 1 + 1 ≤ 2 -/ norm_num)
  rw [show (G/‖d‖) • d-((l-u)/2/‖c‖) • c=(G-(l-u)/2) • (‖d‖⁻¹ • d)+((l-u)/2) • (‖d‖⁻¹ • d-‖c‖⁻¹ • c) by module]
  --> ⊢ ‖(G - (l - u) / 2) • ‖d‖⁻¹ • d + ((l - u) / 2) • (‖d‖⁻¹ • d - ‖c‖⁻¹ • c)‖ ≤ …
  apply norm_add_le_of_le
  --> ⊢ ‖(G - (l - u) / 2) • ‖d‖⁻¹ • d‖ ≤ (l - u) / 2 - l
  · rw [norm_smul,n r,mul_one,Real.norm_eq_abs,abs_le];/-> ⊢ -((l - u) / 2 - l) ≤ G - (l - u) / 2 ∧ G - (l - u) / 2 ≤ (l - u) / 2 - l -/ constructor <;> linarith
  --> ⊢ ‖((l - u) / 2) • (‖d‖⁻¹ • d - ‖c‖⁻¹ • c)‖ ≤ |(l - u) / 2| * der ‖c‖ p
  · rw [norm_smul,Real.norm_eq_abs];/-> ⊢ |(l - u) / 2| * ‖‖d‖⁻¹ • d - ‖c‖⁻¹ • c‖ ≤ |(l - u) / 2| * der ‖c‖ p -/ gcongr
lemma fini_ok {x:Space} {t:ℕ→ℕ→ℝ} {c f} (hc:c<28) (T:∀a<7,∀c,t a c≤ f1 a c ‖x-XX a‖)
 (H:fini (1+∑a∈range 7,t a 30) ((∑a∈range 7,t a c)-slf c) f≠0) (F:‖FF x‖≤ f):Good x := by
  obtain ⟨⟨p,q⟩,-⟩:=ite_ne_right_iff.1 H
  --> p : 0 < 1 + ∑ a ∈ range 7, t a 30
  --> q : f ^ 2 ≤ 2 * (1 + ∑ a ∈ range 7, t a 30) * (∑ a ∈ range 7, t a c - slf c - ee)
  have s (c):=sum_le_sum fun a ha=>T a (mem_range.1 ha) c
  --> s : ∀ (c : ℕ), ∑ i ∈ range 7, t i c ≤ ∑ i ∈ range 7, f1 i c ‖x - XX i‖
  have w:1+∑a∈range 7,t a 30≤ WW x := by have:=s 30;simp [f1,f0] at this;unfold WW;/-> this : ∑ i ∈ range 7, t i 30 ≤ -∑ x_1 ∈ range 7, CC x_1 ‖x - XX x_1‖ ^ 2  ⊢ 1 + ∑ a ∈ range 7, t a 30 ≤ 1 - ∑ a ∈ range 7, CC a ‖x - XX a‖ ^ 2 -/ linarith
  have v:=s c
  --> v : ∑ i ∈ range 7, t i c ≤ ∑ i ∈ range 7, f1 i c ‖x - XX i‖
  simp only [f1,f0,if_pos hc] at v
  --> v : ∑ i ∈ range 7, t i c ≤ ∑ i ∈ range 7, (RR i ‖x - XX i‖ + SS i c ‖x - XX i‖)
  refine ⟨p.trans_le w,c,hc,?_⟩
  --> ⊢ ‖FF x‖ ^ 2 / WW x / 2 ≤ ∑ a ∈ range 7, (RR a ‖x - XX a‖ + SS a c ‖x - XX a‖) - 1 / √(2 * Real.pi * ws c) - ee
  have:‖FF x‖^2/WW x≤ 2*((∑a∈range 7,t a c)-slf c-ee) := by
    trans f^2/(1+∑a∈range 7,t a 30)
    --> ⊢ ‖FF x‖ ^ 2 / WW x ≤ f ^ 2 / (1 + ∑ a ∈ range 7, t a 30)
    · gcongr
    --> ⊢ f ^ 2 / (1 + ∑ a ∈ range 7, t a 30) ≤ 2 * (∑ a ∈ range 7, t a c - slf c - ee)
    · rw [div_le_iff₀ p];/-> ⊢ f ^ 2 ≤ 2 * (∑ a ∈ range 7, t a c - slf c - ee) * (1 + ∑ a ∈ range 7, t a 30) -/ linarith
  unfold slf at this;/-> this : ‖FF x‖ ^ 2 / WW x ≤ 2 * (∑ a ∈ range 7, t a c - 1 / √(2 * Real.pi * ws c) - ee) -/ linarith
lemma leaf_ok (h:A.Facts) (b:B.Facts) {v:Space} (n:∀a,v≠XX a) {l x y z p k c} (hc:c<28) (H:leaf l x y z p k c≠0) (D:‖v-!₂[crd x,crd y,crd z]‖≤ p):Good v := by
  set o:Space:=!₂[crd x,crd y,crd z]
  have N (x:Space):‖x‖=√(x 0^2+x 1^2+x 2^2) := by rw [←nsq,Real.sqrt_sq (norm_nonneg _)]
  have M (a):√(df a 0 x^2+df a 1 y^2+df a 2 z^2)=‖o-XX a‖ := by rw [N];/-> ⊢ … = √((o - XX a).ofLp 0 ^ 2 + (o - XX a).ofLp 1 ^ 2 + (o - XX a).ofLp 2 ^ 2) -/ rfl
  obtain ⟨q,Q⟩:∃q:ℕ→ℕ,∀a,hyp (ad x (iX a 0)) (ad y (iX a 1)) (ad z (iX a 2))=q a := ⟨_,fun _=>rfl⟩
  simp only [leaf,M,Q] at H
  obtain ⟨K,H⟩:=ite_ne_right_iff.1 H
  --> K : ∀ a < 7, 0 < ‖o - XX a‖ ∧ (q a - k = 0 ∨ ↑(q a - k) ≤ 2000 * (‖o - XX a‖ - p)) ∧ 2000 * (‖o - XX a‖ + p) ≤ ↑(q a + k + 1) ∧ q a + k + 1 ≤ q a - k + 2 * 2 ^ l
  have r (a):0<‖v-XX a‖ := norm_sub_pos_iff.2 (n a)
  have d (a):‖(v-XX a)-(o-XX a)‖≤ p := by simpa using D
  let t:=fun a c=>look l (q a-k) (q a+k+1) a c
  have T (a) (ha:a<7) (c):t a c≤ f1 a c ‖v-XX a‖ := by
    obtain ⟨_,A,B,C⟩:=K a ha
    --> left✝ : 0 < ‖o - XX a‖;  A : q a - k = 0 ∨ ↑(q a - k) ≤ 2000 * (‖o - XX a‖ - p)
    --> B : 2000 * (‖o - XX a‖ + p) ≤ ↑(q a + k + 1);  C : q a + k + 1 ≤ q a - k + 2 * 2 ^ l
    have e:=abs_le.1 ((abs_norm_sub_norm_le _ _).trans (d a))
    --> e : -p ≤ ‖v - XX a‖ - ‖o - XX a‖ ∧ ‖v - XX a‖ - ‖o - XX a‖ ≤ p
    refine look_le h b ha (r a) c ?_ (by linarith) C
    --> ⊢ ↑(q a - k) ≤ 2000 * ‖v - XX a‖
    rcases A with A|A
    --> A : q a - k = 0
    · rw [A];/-> ⊢ ↑0 ≤ 2000 * ‖v - XX a‖ -/ simp
    --> A : ↑(q a - k) ≤ 2000 * (‖o - XX a‖ - p)
    · linarith
  refine fini_ok hc T H ((norm_le_norm_add_norm_sub' _ (∑a∈range 7,((t a 28-t a 29)/2/‖o-XX a‖) • (o-XX a))).trans (add_le_add (le_of_eq ?_) ?_))
  · rw [N];simp [t,o,XX,df]
  --> ⊢ ‖FF v - ∑ a ∈ range 7, ((t a 28 - t a 29) / 2 / ‖o - XX a‖) • (o - XX a)‖ ≤ ∑ x ∈ range 7, ((look l (q x - k) (q x + k + 1) x 28 - look l (q x - k) (q x + k + 1) x 29) / 2 - look l (q x - k) (q x + k + 1) x 28 + |(look l (q x - k) (q x + k + 1) x 28 - look l (q x - k) (q x + k + 1) x 29) / 2| * der ‖o - XX x‖ p)
  · rw [FF,←sum_sub_distrib];refine norm_sum_le_of_le _ fun a ha=>?_
    --> a : ℕ;  ha : a ∈ range 7
    --> ⊢ ‖(GG a ‖v - XX a‖ / ‖v - XX a‖) • (v - XX a) - …‖ ≤ (look l (q a - k) (q a + k + 1) a 28 - look l (q a - k) (q a + k + 1) a 29) / 2 - look l (q a - k) (q a + k + 1) a 28 + |(look l (q a - k) (q a + k + 1) a 28 - look l (q a - k) (q a + k + 1) a 29) / 2| * der ‖o - XX a‖ p
    rw [mem_range] at ha
    --> ha : a < 7
    exact dirb (r a) (K a ha).1 (d a) (by simpa [f1,f0] using T a ha 28) (by simpa [f1,f0] using T a ha 29)
def Seg (l x:ℕ) (v:ℝ) := crd x≤ v∧v≤ crd (x+2^l)
lemma seg2 {l x v} (h:Seg (l+1) x v):(∃i∈range 2,Seg l (x+i*2^l) v)∧(v-crd (x+2^l))^2≤ ((2:ℝ)^l/2000)^2 := by
  obtain ⟨a,b⟩:=h
  --> a : crd x ≤ v;  b : v ≤ crd (x + 2 ^ (l + 1))
  constructor
  --> ⊢ ∃ i ∈ range 2, Seg l (x + i * 2 ^ l) v
  · rcases le_total v (crd (x+2^l)) with t|t
    --> t : v ≤ crd (x + 2 ^ l)
    · exact ⟨0,by simp,by simpa [Seg] using ⟨a,t⟩⟩
    --> t : crd (x + 2 ^ l) ≤ v
    · exact ⟨1,by simp,by simpa using t,b.trans_eq (by congr 1;/-> ⊢ x + 2 ^ (l + 1) = x + 1 * 2 ^ l + 2 ^ l -/ ring)⟩
  --> ⊢ (v - crd (x + 2 ^ l)) ^ 2 ≤ (2 ^ l / 2000) ^ 2
  · unfold crd at *;push_cast [pow_succ _ l] at *;/-> a : (↑x - 65536) / 2000 ≤ v;  b : v ≤ (↑x + 2 ^ l * 2 - 65536) / 2000  ⊢ (v - (↑x + 2 ^ l - 65536) / 2000) ^ 2 ≤ (2 ^ l / 2000) ^ 2 -/ apply sq_le_sq' <;> linarith
lemma tree_ok (h:A.Facts) (b:B.Facts) {v:Space} (n:∀a,v≠XX a) (l) {x y z} (H:tree l x y z≠0) (X:Seg l x (v 0)) (Y:Seg l y (v 1)) (Z:Seg l z (v 2)):Good v := by
  induction l generalizing x y z with
  --> H : tree 0 x y z ≠ 0;  X : Seg 0 x (v.ofLp 0);  Y : Seg 0 y (v.ofLp 1);  Z : Seg 0 z (v.ofLp 2)
  | zero=>rw [tree] at H;/-> H : (if 0 = 0 then 0 else if cell (0 - 1) (x + 2 ^ (0 - 1)) (y + 2 ^ (0 - 1)) (z + 2 ^ (0 - 1)) ≠ 0 then 1 else ∏ i ∈ range 2, ∏ j ∈ range 2, ∏ k ∈ range 2, tree (0 - 1) (x + i * 2 ^ (0 - 1)) (y + j * 2 ^ (0 - 1)) (z + k * 2 ^ (0 - 1))) ≠ 0 -/ simp at H
  | succ l ih=>
    --> ih : ∀ {x y z : ℕ}, tree l x y z ≠ 0 → Seg l x (v.ofLp 0) → Seg l y (v.ofLp 1) → Seg l z (v.ofLp 2) → Good v
    --> H : tree (l + 1) x y z ≠ 0;  X : Seg (l + 1) x (v.ofLp 0);  Y : Seg (l + 1) y (v.ofLp 1)
    --> Z : Seg (l + 1) z (v.ofLp 2)
    obtain ⟨⟨i,hi,I⟩,A⟩:=seg2 X
    --> A : (v.ofLp 0 - crd (x + 2 ^ l)) ^ 2 ≤ (2 ^ l / 2000) ^ 2;  i : ℕ;  hi : i ∈ range 2
    --> I : Seg l (x + i * 2 ^ l) (v.ofLp 0)
    obtain ⟨⟨j,hj,J⟩,B⟩:=seg2 Y
    --> B : (v.ofLp 1 - crd (y + 2 ^ l)) ^ 2 ≤ (2 ^ l / 2000) ^ 2;  j : ℕ;  hj : j ∈ range 2
    --> J : Seg l (y + j * 2 ^ l) (v.ofLp 1)
    obtain ⟨⟨k,hk,K⟩,C⟩:=seg2 Z
    --> C : (v.ofLp 2 - crd (z + 2 ^ l)) ^ 2 ≤ (2 ^ l / 2000) ^ 2;  k : ℕ;  hk : k ∈ range 2
    --> K : Seg l (z + k * 2 ^ l) (v.ofLp 2)
    rw [tree] at H;simp only [Nat.add_one_ne_zero,↓reduceIte,↓reduceDIte,Nat.add_sub_cancel] at H
    --> H : (if cell l (x + 2 ^ l) (y + 2 ^ l) (z + 2 ^ l) ≠ 0 then 1 else ∏ x_1 ∈ range 2, ∏ x_2 ∈ range 2, ∏ x_3 ∈ range 2, tree l (x + x_1 * 2 ^ l) (y + x_2 * 2 ^ l) (z + x_3 * 2 ^ l)) ≠ 0
    split_ifs at H with t
    --> t : cell l (x + 2 ^ l) (y + 2 ^ l) (z + 2 ^ l) ≠ 0;  H : 1 ≠ 0
    · refine leaf_ok h b n (by omega) (ite_ne_right_iff.1 t).2 (le_of_sq_le_sq ?_ (by unfold rho;/-> ⊢ 0 ≤ 8661e-7 * ↑(2 ^ l) -/ positivity))
      --> ⊢ ‖v - !₂[crd (x + 2 ^ l), crd (y + 2 ^ l), crd (z + 2 ^ l)]‖ ^ 2 ≤ rho l ^ 2
      rw [nsq];simp [rho];/-> ⊢ (v.ofLp 0 - crd (x + 2 ^ l)) ^ 2 + (v.ofLp 1 - crd (y + 2 ^ l)) ^ 2 + (v.ofLp 2 - crd (z + 2 ^ l)) ^ 2 ≤ (8661e-7 * 2 ^ l) ^ 2 -/ nlinarith [sq_nonneg ((2:ℝ)^l)]
    --> t : ¬cell l (x + 2 ^ l) (y + 2 ^ l) (z + 2 ^ l) ≠ 0
    --> H : ∏ x_1 ∈ range 2, ∏ x_2 ∈ range 2, ∏ x_3 ∈ range 2, tree l (x + x_1 * 2 ^ l) (y + x_2 * 2 ^ l) (z + x_3 * 2 ^ l) ≠ 0
    · simp only [prod_ne_zero_iff] at H;/-> H : ∀ a ∈ range 2, ∀ a_2 ∈ range 2, ∀ a_4 ∈ range 2, tree l (x + a * 2 ^ l) (y + a_2 * 2 ^ l) (z + a_4 * 2 ^ l) ≠ 0 -/ exact ih (H i hi j hj k hk) I J K
lemma point (h:A.Facts) (b:B.Facts) (c:C.Facts) (v:Space) (n:∀a,v≠XX a):Good v := by
  by_cases t:∀k,|v k|<32.768
  --> t : ∀ (k : Fin 3), |v.ofLp k| < 32.768
  · have s (k):∃i<128,Seg 10 (i*1024) (v k) := by
      have a:=abs_lt.1 (t k)
      --> a : -32.768 < v.ofLp k ∧ v.ofLp k < 32.768
      have p:0≤ (2000*v k+65536)/1024 := by linarith
      refine ⟨_,(Nat.floor_lt p).2 (by push_cast;linarith),?_⟩
      --> ⊢ Seg 10 (⌊(2000 * v.ofLp k + 65536) / 1024⌋₊ * 1024) (v.ofLp k)
      unfold Seg crd;push_cast
      --> ⊢ (↑⌊(2000 * v.ofLp k + 65536) / 1024⌋₊ * 1024 - 65536) / 2000 ≤ v.ofLp k ∧ v.ofLp k ≤ (↑⌊(2000 * v.ofLp k + 65536) / 1024⌋₊ * 1024 + 1024 - 65536) / 2000
      constructor <;> linarith [Nat.floor_le p,Nat.lt_floor_add_one ((2000*v k+65536)/1024)]
    choose i l s using s
    --> i : Fin 3 → ℕ;  l : ∀ (k : Fin 3), i k < 128;  s : ∀ (k : Fin 3), Seg 10 (i k * 1024) (v.ofLp k)
    have:=l 0;have:=l 1;have:=l 2
    --> this✝¹ : i 0 < 128;  this✝ : i 1 < 128;  this : i 2 < 128
    refine tree_ok h b n 10 (c.2.2.1 (i 0*16384+i 1*128+i 2) (by omega)) ?_ ?_ ?_
    --> ⊢ Seg 10 ((i 0 * 16384 + i 1 * 128 + i 2) / 16384 * 1024) (v.ofLp 0)
    · convert s 0 using 2;/-> ⊢ (i 0 * 16384 + i 1 * 128 + i 2) / 16384 = i 0 -/ omega
    --> ⊢ Seg 10 ((i 0 * 16384 + i 1 * 128 + i 2) / 128 % 128 * 1024) (v.ofLp 1)
    · convert s 1 using 2;/-> ⊢ (i 0 * 16384 + i 1 * 128 + i 2) / 128 % 128 = i 1 -/ omega
    --> ⊢ Seg 10 ((i 0 * 16384 + i 1 * 128 + i 2) % 128 * 1024) (v.ofLp 2)
    · convert s 2 using 2;/-> ⊢ (i 0 * 16384 + i 1 * 128 + i 2) % 128 = i 2 -/ omega
  --> t : ¬∀ (k : Fin 3), |v.ofLp k| < 32.768
  push Not at t
  --> t : ∃ k, 32.768 ≤ |v.ofLp k|
  obtain ⟨k,t⟩:=t
  --> k : Fin 3;  t : 32.768 ≤ |v.ofLp k|
  have r (a):0<‖v-XX a‖ := norm_sub_pos_iff.2 (n a)
  have T (a) (ha:a<7) (j):far a j≤ f1 a j ‖v-XX a‖ := by
    refine spt_le h b ha (r a) j 0 55000 ?_ (by simp)
    --> ⊢ ↑55000 ≤ 2000 * ‖v - XX a‖
    have e:XX a k=nX a k := by fin_cases k <;> rfl
    have:=PiLp.norm_apply_le (v-XX a) k
    --> this : ‖(v - XX a).ofLp k‖ ≤ ‖v - XX a‖
    simp [e] at this
    --> this : |v.ofLp k - nX a ↑k| ≤ ‖v - XX a‖
    push_cast;/-> ⊢ 55000 ≤ 2000 * ‖v - XX a‖ -/ linarith [c.1 a ha k k.2,abs_sub_abs_le_abs_sub (v k) (nX a k)]
  refine fini_ok (by omega) T c.2.1 (norm_sum_le_of_le _ fun a ha=>?_)
  --> a : ℕ;  ha : a ∈ range 7
  --> ⊢ ‖(GG a ‖v - XX a‖ / ‖v - XX a‖) • (v - XX a)‖ ≤ max (-far a 28) (-far a 29)
  have A:=T a (mem_range.1 ha) 28
  --> A : far a 28 ≤ f1 a 28 ‖v - XX a‖
  have B:=T a (mem_range.1 ha) 29
  --> B : far a 29 ≤ f1 a 29 ‖v - XX a‖
  simp [f1,f0] at A B
  --> A : far a 28 ≤ GG a ‖v - XX a‖;  B : far a 29 ≤ -GG a ‖v - XX a‖
  rw [norm_smul,norm_div,norm_norm,div_mul_cancel₀ _ (r a).ne']
  --> ⊢ ‖GG a ‖v - XX a‖‖ ≤ max (-far a 28) (-far a 29)
  exact abs_le'.2 ⟨le_max_of_le_right (by linarith),le_max_of_le_left (by linarith)⟩
end

-- Module Up
def Up.Facts : Prop :=
  (∀ «p» : ℕ, «p» < (79 : ℕ) → ((0 : ℝ) < (Numerics.«be» «p»))) ∧
  (∀ «i» : ℕ, «i» < (8 : ℕ) → ((0 : ℝ) < (Numerics.«oW» «i» «i»))) ∧
  True
section
open QM Numerics Finset
noncomputable def bas (p:ℕ):Space→ℝ := gto (be p) !₂[bc p 0,bc p 1,bc p 2] (fun _=>0)
lemma upper (h:Up.Facts):quantity≤upv := by
  have t (p) (hp:p<79):Trial (bas p) := trial_gto (h.1 p hp)
  have P {p q} (hp:p<79) (hq:q<79):=add_pos (h.1 p hp) (h.1 q hq)
  --> P : ∀ {p q : ℕ}, p < 79 → q < 79 → 0 < be p + be q
  have o:Orbitals 8 (combine 79 bas oU) := orbitals_of_gramSchmidt t oS oc oW (fun p hp q hq=>by
    --> p : ℕ;  hp : p < 79;  q : ℕ;  hq : q < 79  ⊢ ∫ (y : Space), bas p y * bas q y = oS p q
    unfold bas;rw [gto_overlap (P hp hq)];simp [oS,ov,Fin.prod_univ_three,prod_range_succ]) (fun j _ i _=>by rw [oW]) (fun i p=>by rw [oU]) h.2.1
  obtain ⟨a,b,c⟩:=occupy_spec (N:=16) o o rfl
  --> a : Trial (occupy 16 8 (combine 79 bas oU) (combine 79 bas oU))
  --> b : Pauli 8 (occupy 16 8 (combine 79 bas oU) (combine 79 bas oU))
  --> c : ∫ (x : Config 16), occupy 16 8 (combine 79 bas oU) (combine 79 bas oU) x ^ 2 = 1
  refine (regular_molecule 16 8 nuclei).groundEnergy_le ((smoothable_pauli 8).admits a b) (by rw [c];norm_num) (le_of_eq ?_)
  --> ⊢ (molecule 16 8 nuclei).energy (occupy 16 8 (combine 79 bas oU) (combine 79 bas oU)) = upv * ∫ (x : Config 16), occupy 16 8 (combine 79 bas oU) (combine 79 bas oU) x ^ 2
  rw [c,mul_one,←form_self,(elements_molecule 16 8 nuclei).density (P:=oP) (Q:=oP) t o o rfl (fun _ _=>rfl) (fun _ _=>rfl),upv]
  have S {f g:ℕ→ℝ} (h:∀p<79,f p=g p):∑p∈range 79,f p=∑p∈range 79,g p := sum_congr rfl fun p hp=>h p (mem_range.1 hp)
  refine congrArg₂ _ (congrArg₂ _ ?_ (S fun p hp=>S fun q hq=>congrArg _ ?_)) (congrArg (·/(2:ℝ)) (S fun p hp=>S fun q hq=>S fun r hr=>S fun s hs=>congrArg _ ?_))
  --> ⊢ nuclearRepulsion nuclei = nrep
  · rw [nuc_eq,nuclearRepulsion_nucleiOf];/-> ⊢ ∑ a ∈ range 7, ∑ b ∈ range a, nZ a * nZ b / √(∑ k ∈ range 3, (nX a k - nX b k) ^ 2) = nrep -/ rfl
  --> p : ℕ;  hp : p < 79;  q : ℕ;  hq : q < 79
  --> ⊢ form₁ (fun y => -(List.map (fun n => n.1 / ‖y - n.2‖) nuclei).sum) (bas p) (bas q) = ∑ k ∈ range 3, oT p q k / 2 - ∑ a ∈ range 7, nZ a * oV p q a
  · have tp:=t p hp
    --> tp : Trial (bas p)
    have tq:=t q hq
    --> tq : Trial (bas q)
    have V (a):oV p q a=∫x,1/‖x-XX a‖*(bas p x*bas q x) := by
      unfold bas;rw [gto_coulomb (P hp hq)]
      --> ⊢ oV p q a = 2 * Real.pi / (be p + be q) * hermiteSum (be p) !₂[bc p 0, bc p 1, bc p 2] (fun x => 0) (be q) !₂[bc q 0, bc q 1, bc q 2] (fun x => 0) fun t => hermiteCoulomb 0 (be p + be q) t (productCentre (be p) !₂[bc p 0, bc p 1, bc p 2] (be q) !₂[bc q 0, bc q 1, bc q 2] - XX a)
      simp [oV,hermiteSum,hermiteCoulomb_zero,pk,pc,productCentre,XX,sum_range_succ,prod_range_succ,mul_assoc]
    have T (k:Fin 3):oT p q k=∫x,pd (unit k) (bas p) x*pd (unit k) (bas q) x := by
      unfold bas;rw [gto_slopes (P hp hq)]
      --> ⊢ oT p q ↑k = ∏ j, if j = k then qm_slopes (be p) (!₂[bc p 0, bc p 1, bc p 2].ofLp j) 0 (be q) (!₂[bc q 0, bc q 1, bc q 2].ofLp j) 0 else qm_overlap (be p) (!₂[bc p 0, bc p 1, bc p 2].ofLp j) 0 (be q) (!₂[bc q 0, bc q 1, bc q 2].ofLp j) 0
      fin_cases k <;> simp [oT,ov,Fin.prod_univ_three,prod_range_succ]
    rw [sum_range (n:=3)]
    --> ⊢ … = ∑ i, oT p q ↑i / 2 - ∑ a ∈ range 7, nZ a * oV p q a
    simp only [V,T,←integral_div,←integral_const_mul]
    --> ⊢ … = (∑ x, ∫ (a : Space), pd (unit x) (bas p) a * pd (unit x) (bas q) a / 2) - ∑ x ∈ range 7, ∫ (a : Space), nZ x * (1 / ‖a - XX x‖ * (bas p a * bas q a))
    generalize bas p=f at tp
    --> f : Space → ℝ;  tp : Trial f
    --> ⊢ form₁ … f (bas q) = (∑ x, ∫ (a : Space), pd (unit x) f a * pd (unit x) (bas q) a / 2) - ∑ x ∈ range 7, ∫ (a : Space), nZ x * (1 / ‖a - XX x‖ * (f a * bas q a))
    generalize bas q=g at tq
    --> g : Space → ℝ;  tq : Trial g
    --> ⊢ form₁ … f g = (∑ x, ∫ (a : Space), pd (unit x) f a * pd (unit x) g a / 2) - ∑ x ∈ range 7, ∫ (a : Space), nZ x * (1 / ‖a - XX x‖ * (f a * g a))
    rw [←integral_finset_sum _ (fun _ _=>by fun_prop),←integral_finset_sum _ (fun _ _=>by fun_prop),←integral_sub (by fun_prop) (by fun_prop),form₁]
    --> ⊢ ∫ (x : Space), ∑ k, pd (unit k) f x * pd (unit k) g x / 2 + -(List.map (fun n => n.1 / ‖x - n.2‖) nuclei).sum * (f x * g x) = ∫ (a : Space), ∑ i, pd (unit i) f a * pd (unit i) g a / 2 - ∑ i ∈ range 7, nZ i * (1 / ‖a - XX i‖ * (f a * g a))
    congr 1;funext x
    --> x : Space
    --> ⊢ … = ∑ i, pd (unit i) f x * pd (unit i) g x / 2 - ∑ i ∈ range 7, nZ i * (1 / ‖x - XX i‖ * (f x * g x))
    simp only [nuc_eq,sum_nucleiOf,XX,sum_range_succ,sum_range_zero];ring
  --> p : ℕ;  hp : p < 79;  q : ℕ;  hq : q < 79;  r : ℕ;  hr : r < 79;  s : ℕ;  hs : s < 79
  --> ⊢ ∫ (y : Space) (z : Space), (bas p * bas q) y * (bas r * bas s) z / ‖y - z‖ = eri p q r s
  · simp only [Pi.mul_apply,bas];rw [gto_repulsion (P hp hq) (P hr hs)]
    simp [eri,hermiteSum,hermiteCoulomb_zero,pk,pc,productCentre,sum_range_succ,prod_range_succ,mul_assoc]
end

-- Module Main
def Main.Facts : Prop :=
  ((-(66.1013 : ℝ)) < (Numerics.«lowv»)) ∧
  ((Numerics.«upv») < (-(49.0292 : ℝ))) ∧
  True
theorem Facts.A (h : _root_.Facts) : A.Facts :=
  ⟨h.1, h.2.1, h.2.2.1, trivial⟩
theorem Facts.B (h : _root_.Facts) : B.Facts :=
  ⟨h.2.2.2.1, trivial⟩
theorem Facts.C (h : _root_.Facts) : C.Facts :=
  ⟨h.2.2.2.2.1, h.2.2.2.2.2.1, h.2.2.2.2.2.2.1, trivial⟩
theorem Facts.Up (h : _root_.Facts) : Up.Facts :=
  ⟨h.2.2.2.2.2.2.2.1, h.2.2.2.2.2.2.2.2.1, trivial⟩
theorem Facts.Main (h : _root_.Facts) : Main.Facts :=
  ⟨h.2.2.2.2.2.2.2.2.2.1, h.2.2.2.2.2.2.2.2.2.2.1, trivial⟩
section
theorem main : Facts → Claim (-66.1013) ∧ ¬Claim (-49.0292) :=
  fun h=>⟨le_trans (by linarith [h.Main.1]) (low h.A (point h.A h.B h.C)),not_le.2 ((upper h.Up).trans_lt (by linarith [h.Main.2.1]))⟩
end
```
